# The lowest energy in a randomly distorted crystal: bounds proved in Lean

## Problem

I want a rigorous lower bound on the energy of an electron in an infinite two-dimensional crystal whose atoms have been displaced, which holds for every pattern of displacements. The Hamiltonian is H = −∇²/2 + Σ v(r − n − uₙ), summed over the sites n of a square lattice, in units where ħ, the mass and the lattice's spacing are 1. Each atom's displacement uₙ is arbitrary, with both of its components between -0.25 and 0.25. An atom's potential is the well v(x, y) = −40 (1 − 16x²)² (1 − 16y²)² where |x| and |y| are both below 0.25, and is 0 elsewhere. This is the random displacement model of structural disorder. If the displacements are independent and uniformly random, then the least energy over all patterns is almost surely the bottom of the spectrum, where its Lifshitz tail ends. The known value, from my own calculation, is -9.095906045864. It's reached when the atoms gather into the tightest possible squares of four, and is far below the -5.979 of the undistorted crystal.

Please use Neumann bracketing. I'd like the tightest bound that this approach can give.

## Result

The exact value is -9.09590604586374552111497081317195729590449834666020420368210852979938987182437… The proved lower and upper bounds agree to 759 decimal places. The bounds differ by 1.3e-761 of the size of the lower one. The known value quoted above is only approximate. The proof may go beyond the method asked for, which alone could give a much weaker bound.

## The claim in Lean 4

```lean
import Mathlib

open MeasureTheory

abbrev Space := EuclideanSpace ℝ (Fin 2)

/-- The depth of an atom's well. If it is negative, the atom repels the electron. -/
noncomputable def depth : ℝ := 40

/-- Half the side of the square to which an atom's potential is confined. -/
noncomputable def radius : ℝ := 0.25

/-- How far an atom can move from its site along each axis. -/
noncomputable def reach : ℝ := 0.25

/-- The shape of an atom's well along each axis. -/
noncomputable def profile (t : ℝ) : ℝ :=
  (max 0 (1 - (t / radius) ^ 2)) ^ 2

/-- The potential of atoms on a square lattice, if the one at site `n` is displaced by `u n`. Only
the nearest site's atom contributes to the sum. -/
noncomputable def potential (u : (Fin 2 → ℤ) → Space) (x : Space) : ℝ :=
  -depth * ∑' n : Fin 2 → ℤ, ∏ k, profile (x k - n k - u n k)

/-- The square of the gradient of `ψ` at `x`. -/
noncomputable def gradSq (ψ : Space → ℝ) (x : Space) : ℝ :=
  ∑ k, fderiv ℝ ψ x (EuclideanSpace.single k 1) ^ 2

/-- However the atoms are displaced, every state has energy at least `bound`. -/
def Claim (bound : ℝ) : Prop :=
  ∀ u : (Fin 2 → ℤ) → Space, (∀ n k, |u n k| ≤ reach) →
    ∀ ψ : Space → ℝ, ContDiff ℝ (⊤ : ℕ∞) ψ → HasCompactSupport ψ →
      bound * ∫ x, ψ x ^ 2 ≤ ∫ x, (gradSq ψ x / 2 + potential u x * ψ x ^ 2)
```

## Numerical facts

These assertions were checked in ball arithmetic. The proof assumes them, as the proposition `Facts` about exact real numbers, with their definitions in the namespace `Numerics`. A body of `...` stands for an array in the certificate.

```python
# Written by solver/run.sh. See solver/README.md for the argument.
bits = 2640
depth = 40.0
radius = 0.25
reach = 0.25
# Left out here: 2 repetitive lines.

low = 0.022
high = 71.0
lagrange = 6530.0
# Left out here: 4 repetitive lines, which define cells.

def well_start() -> Nat: ...
def well_end() -> Nat: ...
def series() -> Nat: ...
def top() -> Nat: ...
def pieces() -> Nat: ...
def groups() -> Nat: ...
def node_sets() -> Nat: ...
def seeds() -> Nat: ...
def seed_bits() -> Nat: ...
def byte(i: Nat) -> Nat: ...
def seed_size(i: Nat) -> Nat: ...
def first_row(i: Nat) -> Nat: ...
def info(i: Nat, j: Nat) -> Nat: ...
def quadrant(i: Nat, j: Nat, k: Nat) -> Nat: ...
def terms(i: Nat, j: Nat, k: Nat) -> Nat: ...
def row_series(i: Nat) -> Nat: ...
def length(i: Nat, j: Nat) -> Nat: ...
def piece_series(i: Nat) -> Nat: ...
def swapped(i: Nat) -> Nat: ...
def mate(i: Nat) -> Nat: ...
def logs(i: Nat) -> Nat: ...
def degrees(i: Nat) -> Nat: ...
def width(i: Nat) -> Nat: ...
def in_well(i: Nat) -> Nat: ...
def centre(i: Nat, j: Nat) -> Nat: ...
def side(i: Nat, j: Nat) -> Nat: ...
def block(i: Nat, j: Nat) -> Nat: ...
def series_order(i: Nat) -> Nat: ...
def owner(i: Nat, j: Nat) -> Nat: ...
def samples(i: Nat, j: Nat) -> Nat: ...
def test(i: Nat, j: Nat, k: Nat, l: Nat) -> Nat: ...
def group(i: Nat, j: Nat) -> Nat: ...
def segment(i: Nat, j: Nat, k: Nat) -> Nat: ...
def node_count(i: Nat) -> Nat: ...
def cut(i: Nat) -> Real: ...
def series_radius(i: Nat) -> Real: ...
def half_node(i: Nat, j: Nat) -> Real: ...
def contour(i: Nat, j: Nat) -> Real: ...

s0 = 0.5 - reach - radius
s1 = s0 + 2 * radius
amp = 2 * depth / radius ** 8

def X(i: Nat) -> Real:
    return s0 if i == well_start() else s1 if i == well_end() else cut(i)

def sgn(c: Nat) -> Real:
    return 1 if c % 2 == 0 else -1

# A code 2 i stands for T(i), and 2 i + 1 for -T(i). This negates a code if s is odd.
def flip(c: Nat, s: Nat) -> Nat:
    return 2 * (c // 2) + (c + s) % 2

# The coefficient of t^n in ((x + t - s0) (x + t - s1))^2.
def quartic(x: Real, n: Nat) -> Real:
    u = (x - s0) * (x - s1)
    v = (x - s0) + (x - s1)
    return u * u if n == 0 else 2 * u * v if n == 1 else v * v + 2 * u if n == 2 else 2 * v if n == 3 else 1 if n == 4 else 0

# ---------------------------------------------------------------------------------------------------------------------
# Part 1 expands the seeds into the coefficients of the local series. The proof uses nothing about how it does so.
# info(q, .) is: 0 first row, 1 rows, 2 reals per coefficient, 3 Hermitian, 4 matched across rays, 5 centre x, 6 centre y,
# 7 terms of the potential, 8 first seed, 9 seeds, 10 quadrant, 11 and 12 bits per degree and per b, 13 mirror fold, 14 mirror axis.

@table(seeds() + 1)
def seed_start(i: Nat) -> Nat:
    return 0 if i == 0 else seed_start(i - 1) + seed_size(i - 1)

@table(seeds())
def seed_value(i: Nat) -> Real:
    n = seed_size(i)
    whole = sum(sum(byte(seed_start(i) + 7 * j + t) * 256 ** t for t in range(min(7, n - 7 * j))) * real(2) ** (56 * j) for j in range((n + 6) // 7))
    return 0 if n == 0 else (whole - real(2) ** (8 * n - 1)) / real(2) ** seed_bits()

def seed(q: Nat, n: Nat, e: Nat) -> Real:
    fold = info(q, 13)
    j = (2 * n + e - 1 if fold == 0 else n // fold)
    angle = (7 * n * info(q, 14) + 6 * e) % 8
    factor = (0 if n == 0 and e == 1 else 1) if fold == 0 else 0 if n % fold != 0 or angle % 4 == 2 else sgn((angle + 2) // 4)
    return 0 if j >= info(q, 9) else factor * seed_value(info(q, 8) + j) / series_radius(q) ** n

# Each degree has six stages, and each stage has a line of entries for each row, which is a series and a power of the logarithm.
def line(n: Nat, stage: Nat, row: Nat) -> Nat:
    return (6 * n + stage) * 595 + (595 - 1 - row)

def line_size(l: Nat) -> Nat:
    row = 595 - 1 - l % 595
    stage = l // 595 % 6
    q = row_series(row)
    count = length(row, l // 595 // 6)
    return 0 if count == 0 else (count - 1) * info(q, 2) if stage == 0 else info(q, 3) if stage == 1 else info(q, 2) if stage == 5 else info(q, 4) * (4 if stage == 4 else 8)

lines = 6 * 595 * top()

@table(lines + 1)
def offset(l: Nat) -> Nat:
    return 1 if l == 0 else offset(l - 1) + line_size(l - 1)

def find(i: Nat, l: Nat, step: Nat) -> Nat:
    return l if step == 0 else find(i, l + step if l + step < lines and offset(l + step) <= i else l, step // 2)

@table(offset(lines) // 16 + 1)
def hint(i: Nat) -> Nat:
    return find(16 * i, 0, 2 ** 30)

# A line's start, length and kind, packed for speed.
@table(595, top() + 1)
def packed(row: Nat, n: Nat) -> Nat:
    q = row_series(row)
    return 2 * info(q, 3) + info(q, 2) - 1 + (0 if n == top() else 4 * length(row, n) + 65536 * offset(line(n, 0, row)))

def stored(row: Nat, h: Nat, a: Nat, b: Nat, e: Nat) -> Nat:
    d = (a + 3 * b) % 4
    return 0 if b >= h // 4 % 16384 else (2 * ((offset(line(a, 5, row)) if b == 0 else h // 65536 + 2 * b - 2) + e) if h % 2 == 1 else
        0 if d + 2 * e == 2 else 2 * (offset(line(a, 5, row)) if b == 0 else h // 65536 + b - 1) + (e if d == 1 else 0))

def whole_code(row: Nat, h: Nat, a: Nat, b: Nat, e: Nat) -> Nat:
    return stored(row, h, a, b, e) if b < a or h % 4 < 2 else 0 if a == b and e == 1 else flip(stored(row, h, b, a, e), e)

def shown(row: Nat, a: Nat, b: Nat, e: Nat) -> Nat:
    h = packed(row, a + b)
    return stored(row, h, a, b, e) if b < a or h % 4 < 2 else 2 * offset(line(a + b, 1, row)) if a == b and e == 0 and b < h // 4 % 16384 else 0

def place(p: Nat, k: Nat, a: Nat, b: Nat, e: Nat) -> Nat:
    j = 3 * e if swapped(p) == 0 else a + 3 * b + e
    return flip(shown(first_row(p) + k, a, b, j % 2), (j + 1) // 2)

# The real part of i^j times complex number m of a helper line.
def helper(q: Nat, k: Nat, n: Nat, stage: Nat, m: Nat, j: Nat) -> Nat:
    return 0 if k >= info(q, 1) or length(info(q, 0) + k, n) == 0 else flip(2 * (offset(line(n, stage, info(q, 0) + k)) + 2 * m + j % 2), (j + 1) // 2)

def on_ray(q: Nat, s: Nat, vertical: Nat, k: Nat, n: Nat, j: Nat) -> Nat:
    return helper(quadrant(q, s, 0), k, n, 4, (vertical + quadrant(q, s, 3)) % 2, (j + quadrant(q, s, 2) * n) * (1 + 2 * quadrant(q, s, 1)))

def potential_term(q: Nat, t: Nat, s: Nat) -> Real:
    u = terms(q, t, 0)
    v = terms(q, t, 1)
    return sgn(s + 1) * amp / 2 ** (u + v) * sum(
        0 if (i + j + terms(q, t, 2)) % 2 == 1 else sgn((3 * i + j + 3 * terms(q, t, 2)) // 2) * quartic(X(info(q, 6)), i + j) * choose(i + j, i)
        * quartic(X(info(q, 5)), u + v - i - j) * choose(u + v - i - j, u - i) for i in range(u + 1) for j in range(v + 1))

@table(90 * series())
def coupling(j: Nat) -> Real:
    return potential_term(j // 90, j // 2 % 45, j % 2)

@table(45 * series())
def term_code(j: Nat) -> Nat:
    return 32 * terms(j // 45, j % 45, 0) + 2 * terms(j // 45, j % 45, 1) + terms(j // 45, j % 45, 2) + 34

@table(103 + 2, 4)
def bernoulli(m: Nat, d: Nat) -> Real:
    return ((2 * d + 1) / 8) ** m / factorial(m) - sum(bernoulli(j, d) / factorial(m - j + 1) for j in range(m))

@table(103 + 2, 5, 2)
def kernel(m: Nat, d: Nat, s: Nat) -> Real:
    return sgn(s) * ((pi / 4) ** m / factorial(m) if d == 4 else bernoulli(m, d) * (2 * pi) ** m / (2 * pi))

# Adding and subtracting one of these drops the digits that don't matter, which saves memory and time.
@table(40000)
def large(i: Nat) -> Real:
    return 3 * real(2) ** i / real(2) ** 2000

@table(offset(lines))
def T(i: Nat) -> Real:
    l = hint(i // 16) if i < offset(hint(i // 16) + 1) else find(i, 0, 2 ** 30)
    row = 595 - 1 - l % 595
    stage = l // 595 % 6
    n = l // 595 // 6
    q = row_series(row)
    k = row - info(q, 0)
    higher = min(info(q, 1), n // 6 + 1) - k
    at = i - offset(l)
    b = at // info(q, 2) + 1 if stage == 0 else n // 2 if stage == 1 else 0
    a = n - b
    e = (1 if (a + 3 * b) % 4 == 2 else 0) if info(q, 2) == 1 and stage % 5 == 0 else at % 2
    size = 2000 + n * info(q, 11) // 1024 - b * info(q, 12) // 1024
    def get(c: Nat) -> Real:
        return (T(c // 2) if c % 2 == 0 else -T(c // 2)) if c // 2 < i else 0
    def two(c: Nat, d: Nat) -> Real:
        return (T(c // 2) + T(d // 2) if c % 2 == d % 2 else T(c // 2) - T(d // 2)) if c // 2 < i and d // 2 < i else 0
    def weighted(j: Nat, c: Nat, d: Nat) -> Real:
        return (0 if c < 2 and d < 2 else coupling(j) * T(c // 2) if d < 2 else coupling(j) * two(c, d)) if c // 2 < i else 0
    def stencil(t: Nat) -> Real:
        h = term_code(45 * q + t)
        u = h // 32
        v = h // 2 % 16
        w = h % 2
        there = packed(row, n - u - v)
        c = whole_code(row, there, a - u, b - v, (e + w) % 2) if u <= a and v <= b else 0
        d = whole_code(row, there, a - v, b - u, (e + w) % 2) if v <= a and u <= b and u != v else 0
        return weighted(90 * q + 2 * t + (c + w + w * e) % 2, c, flip(d, w))
    def summand(t: Nat) -> Real:
        c = 2 * t + 2 - at // 2 % 2
        return get(shown(row, n - c, c, e)) if at < 4 else c * get(shown(row, n - c, c, e))
    def moment(up: Nat, m: Nat) -> Real:
        return two(helper(q, k + up, n, 2, 2 * m, 3 * e), helper(q, k + up, n, 2, 2 * m + 1, 3 * e + 2 * (at // 4)))
    def turned(t: Nat) -> Real:
        c = helper(q, k + t, n, 3, 2 * (at // 2) + t % 2, 3 * e + t * (1 if (info(q, 10) + at // 2) % 2 == 1 else 3))
        return kernel(t, 4, 0) * get(c)
    def matched(t: Nat) -> Real:
        m = t // 4
        j = t % 4
        c = on_ray(q, j, 1 - j % 2, k + m - 1, n, m + 1 + 3 * e)
        d = on_ray(q, (j + 1) % 4, 1 - j % 2, k + m - 1, n, m + 3 + 3 * e)
        return 0 if k + m == 0 else kernel(m, (info(q, 10) + 3 - j) % 4, c % 2) * two(c, d)
    def value() -> Real:
        above = flip(whole_code(row + 1, packed(row + 1, n), a, b, e), 1) if higher > 1 else 0
        count = info(q, 7) if stage == 0 else (length(row, n) - 1 + at // 2 % 2) // 2 if stage == 2 else higher if stage == 4 else 4 * (higher + 1) * info(q, 4)
        return (((0 if count == 0 else stencil(0) + stencil(1) + stencil(2) + stencil(3) + stencil(4) + stencil(5) + stencil(6) + stencil(7) + stencil(8) if count <= 9 else stencil(0) + stencil(1) + stencil(2) + stencil(3) + stencil(4) + stencil(5) + stencil(6) + stencil(7) + stencil(8) + stencil(9) + stencil(10) + stencil(11) + stencil(12) + stencil(13) + stencil(14) + stencil(15) + stencil(16) + stencil(17) + stencil(18) + stencil(19) + stencil(20) if count <= 21 else stencil(0) + stencil(1) + stencil(2) + stencil(3) + stencil(4) + stencil(5) + stencil(6) + stencil(7) + stencil(8) + stencil(9) + stencil(10) + stencil(11) + stencil(12) + stencil(13) + stencil(14) + stencil(15) + stencil(16) + stencil(17) + stencil(18) + stencil(19) + stencil(20) + stencil(21) + stencil(22) if count <= 23 else stencil(0) + stencil(1) + stencil(2) + stencil(3) + stencil(4) + stencil(5) + stencil(6) + stencil(7) + stencil(8) + stencil(9) + stencil(10) + stencil(11) + stencil(12) + stencil(13) + stencil(14) + stencil(15) + stencil(16) + stencil(17) + stencil(18) + stencil(19) + stencil(20) + stencil(21) + stencil(22) + stencil(23) + stencil(24) + stencil(25) + stencil(26) + stencil(27) + stencil(28) + stencil(29) + stencil(30) + stencil(31) + stencil(32) if count <= 33 else stencil(0) + stencil(1) + stencil(2) + stencil(3) + stencil(4) + stencil(5) + stencil(6) + stencil(7) + stencil(8) + stencil(9) + stencil(10) + stencil(11) + stencil(12) + stencil(13) + stencil(14) + stencil(15) + stencil(16) + stencil(17) + stencil(18) + stencil(19) + stencil(20) + stencil(21) + stencil(22) + stencil(23) + stencil(24) + stencil(25) + stencil(26) + stencil(27) + stencil(28) + stencil(29) + stencil(30) + stencil(31) + stencil(32) + stencil(33) if count <= 34 else stencil(0) + stencil(1) + stencil(2) + stencil(3) + stencil(4) + stencil(5) + stencil(6) + stencil(7) + stencil(8) + stencil(9) + stencil(10) + stencil(11) + stencil(12) + stencil(13) + stencil(14) + stencil(15) + stencil(16) + stencil(17) + stencil(18) + stencil(19) + stencil(20) + stencil(21) + stencil(22) + stencil(23) + stencil(24) + stencil(25) + stencil(26) + stencil(27) + stencil(28) + stencil(29) + stencil(30) + stencil(31) + stencil(32) + stencil(33) + stencil(34) + stencil(35) + stencil(36) + stencil(37)) + 4 * b * get(above) - lam * get(whole_code(row, packed(row, n - 2), a - 1, b - 1, e))) / (4 * a * b) if stage == 0 else
            (seed(q, 0, 0) if n == 0 else get(whole_code(row, packed(row, n), b, b, 0)) / 2 if n % 2 == 0 else 0) if stage == 1 else
            sum(summand(7 * (7 * (7 * (t0) + t1) + t2) + t3) for t0 in range((count + 342) // 343) for t1 in range(min(7, (count + 48) // 49 - 7 * (t0))) for t2 in range(min(7, (count + 6) // 7 - 7 * (7 * (t0) + t1))) for t3 in range(min(7, count - 7 * (7 * (7 * (t0) + t1) + t2)))) if stage == 2 else
            n * moment(0, 0) + moment(1, 0) + (sgn(at // 4 * n + at // 2 + e) - 1) * moment(0, 1) if stage == 3 else
            sum(turned(7 * (7 * (t0) + t1) + t2) for t0 in range((count + 48) // 49) for t1 in range(min(7, (count + 6) // 7 - 7 * (t0))) for t2 in range(min(7, count - 7 * (7 * (t0) + t1)))) if stage == 4 else
            (1 + info(q, 3)) * seed(q, 0, e) if n == 0 else (sum(matched(7 * (7 * (7 * (t0) + t1) + t2) + t3) for t0 in range((count + 342) // 343) for t1 in range(min(7, (count + 48) // 49 - 7 * (t0))) for t2 in range(min(7, (count + 6) // 7 - 7 * (7 * (t0) + t1))) for t3 in range(min(7, count - 7 * (7 * (7 * (t0) + t1) + t2)))) + get(above)) / n + (seed(q, n, e) if k == 0 else 0))
    return 0 if i == 0 else value() + large(size) - large(size)

# ---------------------------------------------------------------------------------------------------------------------
# Part 2 has the facts. Piece p is the function Re sum c(k, a, b) w^a conj(w)^b L^k / k!, where w is measured from its centre,
# L = log((sx - i sy) w), and the parts of c(k, a, b) have the codes code(p, k, a, b, e).

assert T(0) == 0

def val(c: Nat) -> Real:
    return T(c // 2) if c % 2 == 0 else -T(c // 2)

@table(595, top() + 1)
def longest(row: Nat, m: Nat) -> Nat:
    return 0 if m == 0 else max(longest(row, m - 1), length(row, top() - m))

def widest(row: Nat, m: Nat, count: Nat) -> Nat:
    return 0 if count == 0 else max(longest(row, m), widest(row + 1, m, count - 1))

@table(595, top())
def envelope(row: Nat, n: Nat) -> Nat:
    return widest(row, top() - n, info(row_series(row), 0) + info(row_series(row), 1) - row)

def wid(p: Nat, k: Nat, n: Nat) -> Nat:
    return envelope(first_row(p) + k, n) if k < logs(p) and n < degrees(p) else 0

def near(p: Nat, k: Nat, a: Nat, b: Nat, d: Nat) -> Nat:
    return 1 if 6 * k <= a + d and b < wid(p, k, a + b - d) + d else 0

def code(p: Nat, k: Nat, a: Nat, b: Nat, e: Nat) -> Nat:
    return 0 if near(p, k, a, b, 0) == 0 else place(p, k, a, b, e)

# The code of the real part of c(k, a, b) i^j.
def rot(p: Nat, k: Nat, a: Nat, b: Nat, j: Nat) -> Nat:
    return flip(code(p, k, a, b, j % 2), (j + 1) // 2)

def rad(p: Nat) -> Real:
    return series_radius(piece_series(p))

def order(p: Nat) -> Nat:
    return series_order(piece_series(p))

def same(c: Nat, d: Nat) -> Nat:
    return 1 if c == d or (c < 2 and d < 2) else 0

assert all(0 < rad(p) and rad(p) <= 0.5 and wid(p, 0, 0) <= width(p) and width(p) <= block(p, 0) * block(p, 1) * block(p, 8) * block(p, 2)
           and degrees(p) <= 2 * block(p, 3) * block(p, 4) and block(p, 4) <= block(p, 5) * block(p, 6) and block(p, 6) <= block(p, 5) * block(p, 7)
           and all(wid(p, k, n + 1) <= wid(p, k, n) and wid(p, k + 1, n) <= wid(p, k, n) for k in range(logs(p)) for n in range(degrees(p)))
           for p in range(pieces()))

# A piece's mate is its mirror image in the diagonal.
assert all(mate(p) < pieces() and mate(mate(p)) == p and logs(mate(p)) == logs(p) and degrees(mate(p)) == degrees(p) and width(mate(p)) == width(p)
           and piece_series(mate(p)) == piece_series(p) and in_well(mate(p)) == in_well(p) and centre(mate(p), 0) == centre(p, 1) and side(mate(p), 0) == side(p, 1)
           and all(same(code(mate(p), k, a, b, e), rot(p, k, a, b, a + 3 * b + e)) == 1
                   for k in range(logs(p)) for a in range(degrees(p)) for b in range(width(p)) for e in range(2))
           for p in range(pieces()))

def weight(r: Real, k: Nat) -> Real:
    return 1 if k == 0 else 5 - log(r) if k == 1 else 55 / r

# The powers of the radius, to only about 60 bits, for speed.
coarse = real(2) ** (seed_bits() - 20)

@table(pieces(), top() + 80)
def rpow(p: Nat, n: Nat) -> Real:
    return rad(p) ** n + coarse * rad(p) ** n - coarse * rad(p) ** n

# With g = 1 this bounds a piece and its gradient, and with g = 0 all but its lowest terms.
@table(pieces(), 2)
def half_norm(p: Nat, g: Nat) -> Real:
    return 0 if mate(p) < p else sum(weight(rad(p), k) * sum(rpow(p, a) * sum(0 if near(p, k, a, b, 0) == 0 else rpow(p, b) * (
        (a + b + 1 if g == 1 else 0 if k == 0 and a + b < order(p) else 1) * (abs(val(code(p, k, a, b, 0))) + abs(val(code(p, k, a, b, 1)))))
        for b in range(width(p))) for a in range(degrees(p))) for k in range(logs(p)))

def norm(p: Nat, g: Nat) -> Real:
    return half_norm(min(p, mate(p)), g)

assert all(norm(p, 1) <= high * rad(p) for p in range(pieces()))

@table(pieces(), 2, 5, 5, 2)
def sten(p: Nat, axis: Nat, u: Nat, v: Nat, s: Nat) -> Real:
    return sgn(s) * (quartic(X(centre(p, axis)), u + v) * choose(u + v, u) / 2 ** (u + v))

def y_term(p: Nat, u: Nat, v: Nat, c: Nat) -> Real:
    return sten(p, 1, u, v, c % 2) * T(c // 2)

# The coefficients of the piece times the well's profile in y.
def y_mul(p: Nat, k: Nat, a: Nat, b: Nat, e: Nat) -> Real:
    return 0 if near(p, k, a, b, 4) == 0 else sum(y_term(p, u, v, rot(p, k, a - u, b - v, 3 * u + v + 3 * e))
                                                  for u in range(min(5, a + 1)) for v in range(min(5 - u, b + 1)))

def free_part(p: Nat, k: Nat, a: Nat, b: Nat, e: Nat) -> Real:
    return 4 * (b + 1) * ((a + 1) * val(code(p, k, a + 1, b + 1, e)) + val(code(p, k + 1, a + 1, b + 1, e))) + lam * val(code(p, k, a, b, e))

# The coefficients of (Laplacian - 2 v + lam) applied to the piece.
def resid(p: Nat, k: Nat, a: Nat, b: Nat, e: Nat) -> Real:
    return 0 if near(p, k, a, b, 8) == 0 else free_part(p, k, a, b, e) + (0 if in_well(p) == 0 else amp * sum(
        sten(p, 0, u, v, 0) * y_mul(p, k, a - u, b - v, e) for u in range(min(5, a + 1)) for v in range(min(5 - u, b + 1))))

def tile(p: Nat, k: Nat, start: Nat) -> Real:
    @table(68 * in_well(p), wid(p, k, 0) + 8, 2)
    def saved(i: Nat, b: Nat, e: Nat) -> Real:
        return y_mul(p, k, start + i - 4, b, e)
    def fast(i: Nat, b: Nat, e: Nat) -> Real:
        return free_part(p, k, start + i, b, e) + (0 if in_well(p) == 0 else amp * sum(
            sten(p, 0, u, v, 0) * saved(i + 4 - u, b - v, e) for u in range(min(5, start + i + 1)) for v in range(min(5 - u, b + 1))))
    return sum(rpow(p, start + i) * sum(0 if near(p, k, start + i, b, 8) == 0 or (k == 0 and start + i < b) else rpow(p, b) * (
        abs(fast(i, b, 0) + resid(p, 0, b, start + i, 0)) + abs(fast(i, b, 1) - resid(p, 0, b, start + i, 1)) if k == 0 else
        abs(fast(i, b, 0)) + abs(fast(i, b, 1))) for b in range(width(p) + 8)) for i in range(64))

def tiles(p: Nat) -> Nat:
    return (degrees(p) + 7) // 64 + 1

@table(top() // 64 + 2, 103, pieces())
def tile_error(t: Nat, k: Nat, p: Nat) -> Real:
    return tile(p, k, 64 * t) if p <= mate(p) and k < logs(p) and t < tiles(p) else 0

# Each piece nearly solves the Schrodinger equation.
assert all(mate(p) < p or sum(weight(rad(p), k) * sum(tile_error(t, k, p) for t in range(tiles(p))) for k in range(logs(p))) <= eps for p in range(pieces()))

def node(s: Nat, j: Nat) -> Real:
    return -half_node(s, j) if j < node_count(s) else half_node(s, 2 * node_count(s) - 1 - j)

def node_break(s: Nat, i: Nat) -> Real:
    return -1 if i == 0 else 1 if 2 * node_count(s) < i else node(s, i - 1)

@table(node_sets(), 3654)
def node_product(s: Nat, j: Nat) -> Real:
    return prod(1 if k == j else abs(node(s, j) - node(s, k)) for k in range(2 * node_count(s))) if j < 2 * node_count(s) else 0

def lebesgue(s: Nat, x: Real, y: Real) -> Real:
    @table(2 * node_count(s))
    def far(k: Nat) -> Real:
        return max(node(s, k) - x, y - node(s, k))
    whole = prod(far(k) for k in range(2 * node_count(s))) / lagrange
    return sum(0 if 0 < far(j) and whole <= far(j) * node_product(s, j) else 1 for j in range(2 * node_count(s)))

# On [-1, 1], each Lagrange polynomial of each set of nodes is at most lagrange.
assert all(0 < node_count(s) and all(abs(node(s, j)) <= 1 and 0 < node_product(s, j) for j in range(2 * node_count(s)))
           and all(lebesgue(s, node_break(s, i), node_break(s, i + 1)) == 0 for i in range(2 * node_count(s) + 1)) for s in range(node_sets()))

def cmul(a: Real, b: Real, c: Real, d: Real, e: Nat) -> Real:
    return a * c - b * d if e == 0 else a * d + b * c

def lucas(s: Real, t: Real, u: Real, v: Real, n: Nat) -> Real:
    return v if n == 0 else lucas(s, t, v, s * v - t * u, n - 1)

def cpow(x: Real, y: Real, n: Nat, e: Nat) -> Real:
    return (1 if e == 0 else 0) if n == 0 else (x if e == 0 else y) if n == 1 else lucas(2 * x, x * x + y * y, 1 if e == 0 else 0, x if e == 0 else y, n - 1)

# The coefficient of w^j in (2 h - w)^d.
def bino(h: Real, d: Nat, j: Nat) -> Real:
    return sgn(j) * choose(d, j) * (2 * h) ** (d - j)

def log_part(p: Nat, x: Real, y: Real, e: Nat) -> Real:
    u = sgn(side(p, 0)) * x + sgn(side(p, 1)) * y
    v = sgn(side(p, 0)) * y - sgn(side(p, 1)) * x
    return 0 if logs(p) <= 1 else log(u * u + v * v) / 2 if e == 0 else arctan(v / u)

# Test t of group g compares two pieces on a part of the line x = X(group(g, 1)). group(g, .) is: 0 piece, 1 line, 2 tests, 3 whether
# the line passes through the centres. segment(g, t, .) is: 0 other piece, 1 and 2 ends, 3 set of nodes or the centres' height.
def middle(g: Nat, t: Nat) -> Real:
    return (X(segment(g, t, 2)) + X(segment(g, t, 1))) / 2

def extent(g: Nat, t: Nat) -> Real:
    return (X(segment(g, t, 2)) - X(segment(g, t, 1))) / 2

def across(p: Nat, g: Nat) -> Real:
    return X(group(g, 1)) - X(centre(p, 0))

def along(p: Nat, g: Nat, t: Nat) -> Real:
    return middle(g, t) - X(centre(p, 1))

def remainder(s: Nat, r: Real) -> Real:
    return 2 * node_product(s, node_count(s)) * r / (r - 1) / sqrt(prod(r * r - node(s, k) * node(s, k) for k in range(2 * node_count(s))))

# On the line, conj(w) = 2 h - w, so a piece (f = 0) and its x-derivative (f = 1) are real parts of holomorphic functions of w.
# Their jumps are bounded by their values at the nodes, and by their size on a complex circle. At a wall, only the derivative is tested.
def jumps(g: Nat) -> Real:
    pA = group(g, 0)
    stepA = block(pA, 0)
    @table(2, block(pA, 1) * block(pA, 8) * block(pA, 2), block(pA, 0), block(pA, 0), 2)
    def first_weightA(f: Nat, i: Nat, t: Nat, j: Nat, s: Nat) -> Real:
        return sgn(s) * ((block(pA, 0) * i + t + 1) ** f * bino(across(pA, g), t, j))
    def first_termA(f: Nat, i: Nat, t: Nat, j: Nat, c: Nat) -> Real:
        return first_weightA(f, i, t, j, c % 2) * T(c // 2)
    @table(logs(pA), block(pA, 1) * block(pA, 8) * block(pA, 2), degrees(pA), 2, 2)
    def firstA(k: Nat, i: Nat, m: Nat, f: Nat, e: Nat) -> Real:
        return 0 if near(pA, k, m, block(pA, 0) * i, 0) == 0 else sum(
            first_termA(f, i, t, j, code(pA, k, m - j, stepA * i + t + f, e)) for t in range(block(pA, 0)) for j in range(min(t, m) + 1))
    @table(block(pA, 1), block(pA, 0) * block(pA, 1))
    def second_weightA(t: Nat, j: Nat) -> Real:
        return bino(across(pA, g), block(pA, 0) * t, j)
    @table(logs(pA), block(pA, 8) * block(pA, 2), degrees(pA), 2, 2)
    def secondA(k: Nat, i: Nat, m: Nat, f: Nat, e: Nat) -> Real:
        return 0 if near(pA, k, m, block(pA, 0) * block(pA, 1) * i, 0) == 0 else sum(
            second_weightA(t, j) * firstA(k, block(pA, 1) * i + t, m - j, f, e) for t in range(block(pA, 1)) for j in range(min(block(pA, 0) * t, m) + 1))
    @table(block(pA, 8), block(pA, 0) * block(pA, 1) * block(pA, 8))
    def between_weightA(t: Nat, j: Nat) -> Real:
        return bino(across(pA, g), block(pA, 0) * block(pA, 1) * t, j)
    @table(logs(pA), block(pA, 2), degrees(pA), 2, 2)
    def betweenA(k: Nat, i: Nat, m: Nat, f: Nat, e: Nat) -> Real:
        return 0 if near(pA, k, m, block(pA, 0) * block(pA, 1) * block(pA, 8) * i, 0) == 0 else sum(
            between_weightA(t, j) * secondA(k, block(pA, 8) * i + t, m - j, f, e) for t in range(block(pA, 8)) for j in range(min(block(pA, 0) * block(pA, 1) * t, m) + 1))
    @table(block(pA, 2), block(pA, 0) * block(pA, 1) * block(pA, 8) * block(pA, 2))
    def third_weightA(t: Nat, j: Nat) -> Real:
        return bino(across(pA, g), block(pA, 0) * block(pA, 1) * block(pA, 8) * t, j)
    @table(logs(pA) + 1, 2 * block(pA, 3) * block(pA, 4) + 1, 2, 2)
    def thirdA(k: Nat, m: Nat, f: Nat, e: Nat) -> Real:
        return 0 if near(pA, k, m, 0, 0) == 0 else sum(
            0 if wid(pA, k, m) <= block(pA, 0) * block(pA, 1) * block(pA, 8) * t else sum(
                third_weightA(t, j) * betweenA(k, t, m - j, f, e) for j in range(min(block(pA, 0) * block(pA, 1) * block(pA, 8) * t, m) + 1)) for t in range(block(pA, 2)))
    @table(2, logs(pA), 2 * block(pA, 3) * block(pA, 4), 2)
    def traceA(f: Nat, k: Nat, m: Nat, e: Nat) -> Real:
        return thirdA(k, m, 0, e) if f == 0 else (m + 1) * thirdA(k, m + 1, 0, e) + thirdA(k + 1, m + 1, 0, e) + 2 * thirdA(k, m, 1, e)
    def one(o: Nat) -> Real:
        pB = segment(g, o, 0)
        stepB = block(pB, 0)
        @table(2, block(pB, 1) * block(pB, 8) * block(pB, 2), block(pB, 0), block(pB, 0), 2)
        def first_weightB(f: Nat, i: Nat, t: Nat, j: Nat, s: Nat) -> Real:
            return sgn(s) * ((block(pB, 0) * i + t + 1) ** f * bino(across(pB, g), t, j))
        def first_termB(f: Nat, i: Nat, t: Nat, j: Nat, c: Nat) -> Real:
            return first_weightB(f, i, t, j, c % 2) * T(c // 2)
        @table(logs(pB), block(pB, 1) * block(pB, 8) * block(pB, 2), degrees(pB), 2, 2)
        def firstB(k: Nat, i: Nat, m: Nat, f: Nat, e: Nat) -> Real:
            return 0 if near(pB, k, m, block(pB, 0) * i, 0) == 0 else sum(
                first_termB(f, i, t, j, code(pB, k, m - j, stepB * i + t + f, e)) for t in range(block(pB, 0)) for j in range(min(t, m) + 1))
        @table(block(pB, 1), block(pB, 0) * block(pB, 1))
        def second_weightB(t: Nat, j: Nat) -> Real:
            return bino(across(pB, g), block(pB, 0) * t, j)
        @table(logs(pB), block(pB, 8) * block(pB, 2), degrees(pB), 2, 2)
        def secondB(k: Nat, i: Nat, m: Nat, f: Nat, e: Nat) -> Real:
            return 0 if near(pB, k, m, block(pB, 0) * block(pB, 1) * i, 0) == 0 else sum(
                second_weightB(t, j) * firstB(k, block(pB, 1) * i + t, m - j, f, e) for t in range(block(pB, 1)) for j in range(min(block(pB, 0) * t, m) + 1))
        @table(block(pB, 8), block(pB, 0) * block(pB, 1) * block(pB, 8))
        def between_weightB(t: Nat, j: Nat) -> Real:
            return bino(across(pB, g), block(pB, 0) * block(pB, 1) * t, j)
        @table(logs(pB), block(pB, 2), degrees(pB), 2, 2)
        def betweenB(k: Nat, i: Nat, m: Nat, f: Nat, e: Nat) -> Real:
            return 0 if near(pB, k, m, block(pB, 0) * block(pB, 1) * block(pB, 8) * i, 0) == 0 else sum(
                between_weightB(t, j) * secondB(k, block(pB, 8) * i + t, m - j, f, e) for t in range(block(pB, 8)) for j in range(min(block(pB, 0) * block(pB, 1) * t, m) + 1))
        @table(block(pB, 2), block(pB, 0) * block(pB, 1) * block(pB, 8) * block(pB, 2))
        def third_weightB(t: Nat, j: Nat) -> Real:
            return bino(across(pB, g), block(pB, 0) * block(pB, 1) * block(pB, 8) * t, j)
        @table(logs(pB) + 1, 2 * block(pB, 3) * block(pB, 4) + 1, 2, 2)
        def thirdB(k: Nat, m: Nat, f: Nat, e: Nat) -> Real:
            return 0 if near(pB, k, m, 0, 0) == 0 else sum(
                0 if wid(pB, k, m) <= block(pB, 0) * block(pB, 1) * block(pB, 8) * t else sum(
                    third_weightB(t, j) * betweenB(k, t, m - j, f, e) for j in range(min(block(pB, 0) * block(pB, 1) * block(pB, 8) * t, m) + 1)) for t in range(block(pB, 2)))
        @table(2, logs(pB), 2 * block(pB, 3) * block(pB, 4), 2)
        def traceB(f: Nat, k: Nat, m: Nat, e: Nat) -> Real:
            return thirdB(k, m, 0, e) if f == 0 else (m + 1) * thirdB(k, m + 1, 0, e) + thirdB(k + 1, m + 1, 0, e) + 2 * thirdB(k, m, 1, e)
        @table(2 * block(pA, 3), 2 * block(pA, 3), 2)
        def movedA(t: Nat, j: Nat, e: Nat) -> Real:
            return choose(t, j) * cmul(cpow(0, extent(g, o), j, 0), cpow(0, extent(g, o), j, 1),
                                       cpow(across(pA, g), along(pA, g, o), t - j, 0), cpow(across(pA, g), along(pA, g, o), t - j, 1), e)
        @table(2, logs(pA), block(pA, 4), 2, 2, block(pA, 3))
        def localA(f: Nat, k: Nat, i: Nat, odd: Nat, e: Nat, j: Nat) -> Real:
            return sum(cmul(traceA(f, k, 2 * block(pA, 3) * i + t, 0), traceA(f, k, 2 * block(pA, 3) * i + t, 1),
                            movedA(t, 2 * j + odd, 0), movedA(t, 2 * j + odd, 1), e) for t in range(2 * block(pA, 3)))
        def boundA(f: Nat) -> Real:
            r = sqrt(across(pA, g) ** 2 + along(pA, g, o) ** 2) + extent(g, o) * contour(g, o)
            s = sqrt(across(pA, g) ** 2 + along(pA, g, o) ** 2) - extent(g, o) * contour(g, o)
            return (1 if logs(pA) <= 1 else 55 * (2 * r + 1 / s)) * sum(
                r ** m * sum(abs(traceA(f, k, m, 0)) + abs(traceA(f, k, m, 1)) for k in range(logs(pA))) for m in range(degrees(pA)))
        @table(2 * block(pB, 3), 2 * block(pB, 3), 2)
        def movedB(t: Nat, j: Nat, e: Nat) -> Real:
            return choose(t, j) * cmul(cpow(0, extent(g, o), j, 0), cpow(0, extent(g, o), j, 1),
                                       cpow(across(pB, g), along(pB, g, o), t - j, 0), cpow(across(pB, g), along(pB, g, o), t - j, 1), e)
        @table(2, logs(pB), block(pB, 4), 2, 2, block(pB, 3))
        def localB(f: Nat, k: Nat, i: Nat, odd: Nat, e: Nat, j: Nat) -> Real:
            return sum(cmul(traceB(f, k, 2 * block(pB, 3) * i + t, 0), traceB(f, k, 2 * block(pB, 3) * i + t, 1),
                            movedB(t, 2 * j + odd, 0), movedB(t, 2 * j + odd, 1), e) for t in range(2 * block(pB, 3)))
        def boundB(f: Nat) -> Real:
            r = sqrt(across(pB, g) ** 2 + along(pB, g, o) ** 2) + extent(g, o) * contour(g, o)
            s = sqrt(across(pB, g) ** 2 + along(pB, g, o) ** 2) - extent(g, o) * contour(g, o)
            return (1 if logs(pB) <= 1 else 55 * (2 * r + 1 / s)) * sum(
                r ** m * sum(abs(traceB(f, k, m, 0)) + abs(traceB(f, k, m, 1)) for k in range(logs(pB))) for m in range(degrees(pB)))
        def pair(x: Real) -> Real:
            @table(2 * block(pA, 3))
            def powerA(j: Nat) -> Real:
                return x ** j
            @table(2, logs(pA), block(pA, 4), 2, 2)
            def halfA(f: Nat, k: Nat, i: Nat, odd: Nat, e: Nat) -> Real:
                return sum(localA(f, k, i, odd, e, j) * powerA(2 * j + odd) for j in range(block(pA, 3)))
            @table(2 * block(pB, 3))
            def powerB(j: Nat) -> Real:
                return x ** j
            @table(2, logs(pB), block(pB, 4), 2, 2)
            def halfB(f: Nat, k: Nat, i: Nat, odd: Nat, e: Nat) -> Real:
                return sum(localB(f, k, i, odd, e, j) * powerB(2 * j + odd) for j in range(block(pB, 3)))
            def single(sign: Real) -> Real:
                @table(2)
                def zaA(e: Nat) -> Real:
                    return cpow(across(pA, g), along(pA, g, o) + extent(g, o) * (sign * x), 2 * block(pA, 3), e)
                @table(2, logs(pA), block(pA, 4), 2)
                def uaA(f: Nat, k: Nat, i: Nat, e: Nat) -> Real:
                    return halfA(f, k, i, 0, e) + sign * halfA(f, k, i, 1, e)
                @table(block(pA, 5) + 1, 2)
                def zbA(j: Nat, e: Nat) -> Real:
                    return cpow(zaA(0), zaA(1), j, e)
                @table(2, logs(pA), block(pA, 6), 2)
                def ubA(f: Nat, k: Nat, i: Nat, e: Nat) -> Real:
                    return sum(cmul(uaA(f, k, block(pA, 5) * i + j, 0), uaA(f, k, block(pA, 5) * i + j, 1), zbA(j, 0), zbA(j, 1), e)
                               for j in range(min(block(pA, 5), block(pA, 4) - block(pA, 5) * i)))
                @table(block(pA, 5) + 1, 2)
                def zcA(j: Nat, e: Nat) -> Real:
                    return cpow(zbA(block(pA, 5), 0), zbA(block(pA, 5), 1), j, e)
                @table(2, logs(pA), block(pA, 7), 2)
                def ucA(f: Nat, k: Nat, i: Nat, e: Nat) -> Real:
                    return sum(cmul(ubA(f, k, block(pA, 5) * i + j, 0), ubA(f, k, block(pA, 5) * i + j, 1), zcA(j, 0), zcA(j, 1), e)
                               for j in range(min(block(pA, 5), block(pA, 6) - block(pA, 5) * i)))
                @table(block(pA, 7), 2)
                def zdA(j: Nat, e: Nat) -> Real:
                    return cpow(zcA(block(pA, 5), 0), zcA(block(pA, 5), 1), j, e)
                @table(2, logs(pA), 2)
                def udA(f: Nat, k: Nat, e: Nat) -> Real:
                    return sum(cmul(ucA(f, k, j, 0), ucA(f, k, j, 1), zdA(j, 0), zdA(j, 1), e) for j in range(block(pA, 7))) / factorial(k)
                @table(2)
                def laA(e: Nat) -> Real:
                    return log_part(pA, across(pA, g), along(pA, g, o) + extent(g, o) * (sign * x), e)
                @table(13, 2)
                def lbA(j: Nat, e: Nat) -> Real:
                    return cpow(laA(0), laA(1), j, e)
                @table(2, logs(pA) // 12 + 1, 2)
                def ueA(f: Nat, i: Nat, e: Nat) -> Real:
                    return sum(cmul(udA(f, 12 * i + j, 0), udA(f, 12 * i + j, 1), lbA(j, 0), lbA(j, 1), e) for j in range(min(12, logs(pA) - 12 * i)))
                @table(logs(pA) // 12 + 1, 2)
                def lcA(j: Nat, e: Nat) -> Real:
                    return cpow(lbA(12, 0), lbA(12, 1), j, e)
                def valueA(f: Nat) -> Real:
                    return sum(cmul(ueA(f, j, 0), ueA(f, j, 1), lcA(j, 0), lcA(j, 1), 0) for j in range(logs(pA) // 12 + 1))
                @table(2)
                def zaB(e: Nat) -> Real:
                    return cpow(across(pB, g), along(pB, g, o) + extent(g, o) * (sign * x), 2 * block(pB, 3), e)
                @table(2, logs(pB), block(pB, 4), 2)
                def uaB(f: Nat, k: Nat, i: Nat, e: Nat) -> Real:
                    return halfB(f, k, i, 0, e) + sign * halfB(f, k, i, 1, e)
                @table(block(pB, 5) + 1, 2)
                def zbB(j: Nat, e: Nat) -> Real:
                    return cpow(zaB(0), zaB(1), j, e)
                @table(2, logs(pB), block(pB, 6), 2)
                def ubB(f: Nat, k: Nat, i: Nat, e: Nat) -> Real:
                    return sum(cmul(uaB(f, k, block(pB, 5) * i + j, 0), uaB(f, k, block(pB, 5) * i + j, 1), zbB(j, 0), zbB(j, 1), e)
                               for j in range(min(block(pB, 5), block(pB, 4) - block(pB, 5) * i)))
                @table(block(pB, 5) + 1, 2)
                def zcB(j: Nat, e: Nat) -> Real:
                    return cpow(zbB(block(pB, 5), 0), zbB(block(pB, 5), 1), j, e)
                @table(2, logs(pB), block(pB, 7), 2)
                def ucB(f: Nat, k: Nat, i: Nat, e: Nat) -> Real:
                    return sum(cmul(ubB(f, k, block(pB, 5) * i + j, 0), ubB(f, k, block(pB, 5) * i + j, 1), zcB(j, 0), zcB(j, 1), e)
                               for j in range(min(block(pB, 5), block(pB, 6) - block(pB, 5) * i)))
                @table(block(pB, 7), 2)
                def zdB(j: Nat, e: Nat) -> Real:
                    return cpow(zcB(block(pB, 5), 0), zcB(block(pB, 5), 1), j, e)
                @table(2, logs(pB), 2)
                def udB(f: Nat, k: Nat, e: Nat) -> Real:
                    return sum(cmul(ucB(f, k, j, 0), ucB(f, k, j, 1), zdB(j, 0), zdB(j, 1), e) for j in range(block(pB, 7))) / factorial(k)
                @table(2)
                def laB(e: Nat) -> Real:
                    return log_part(pB, across(pB, g), along(pB, g, o) + extent(g, o) * (sign * x), e)
                @table(13, 2)
                def lbB(j: Nat, e: Nat) -> Real:
                    return cpow(laB(0), laB(1), j, e)
                @table(2, logs(pB) // 12 + 1, 2)
                def ueB(f: Nat, i: Nat, e: Nat) -> Real:
                    return sum(cmul(udB(f, 12 * i + j, 0), udB(f, 12 * i + j, 1), lbB(j, 0), lbB(j, 1), e) for j in range(min(12, logs(pB) - 12 * i)))
                @table(logs(pB) // 12 + 1, 2)
                def lcB(j: Nat, e: Nat) -> Real:
                    return cpow(lbB(12, 0), lbB(12, 1), j, e)
                def valueB(f: Nat) -> Real:
                    return sum(cmul(ueB(f, j, 0), ueB(f, j, 1), lcB(j, 0), lcB(j, 1), 0) for j in range(logs(pB) // 12 + 1))
                return sum(0 if f + pB == 0 else abs(valueA(f) - valueB(f)) for f in range(2))
            return single(-1) + single(1)
        return lagrange * (sum(pair(half_node(segment(g, o, 3), j)) for j in range(node_count(segment(g, o, 3))))
                           + remainder(segment(g, o, 3), contour(g, o)) * sum(boundA(f) + boundB(f) for f in range(2)))
    return sum(abs(one(o)) for o in range(group(g, 2)))

def clear(p: Nat, g: Nat, t: Nat) -> Nat:
    return 1 if logs(p) <= 1 or (extent(g, t) < sgn(side(p, 0)) * across(p, g) + sgn(side(p, 1)) * along(p, g, t)
        and (extent(g, t) * contour(g, t)) ** 2 < across(p, g) ** 2 + along(p, g, t) ** 2) else 0

def spread(c: Nat, i: Nat, j: Nat) -> Real:
    return max(X(c) - X(i), X(j) - X(c))

def beside(p: Nat, axis: Nat, i: Nat, j: Nat) -> Nat:
    return 1 if logs(p) <= 1 or (centre(p, axis) <= cells() and i <= cells() and j <= cells()
                                 and (centre(p, axis) <= i if side(p, axis) % 2 == 0 else j <= centre(p, axis))) else 0

# On a line through both centres, the pieces are compared term by term in y^m log(y)^l.
def ray(g: Nat, o: Nat) -> Real:
    pA = group(g, 0)
    pB = segment(g, o, 0)
    r = spread(segment(g, o, 3), segment(g, o, 1), segment(g, o, 2))
    @table(logs(pA) + 1, max(degrees(pA), degrees(pB)) + 1, 2, 2)
    def thirdA(k: Nat, m: Nat, f: Nat, e: Nat) -> Real:
        return sum((b + 1) ** f * val(flip(code(pA, k, m - b, b + f, e), b)) for b in range(min(m + 1, wid(pA, k, m))))
    @table(2, max(degrees(pA), degrees(pB)), logs(pA), 2)
    def traceA(f: Nat, m: Nat, k: Nat, e: Nat) -> Real:
        return thirdA(k, m, 0, e) if f == 0 else (m + 1) * thirdA(k, m + 1, 0, e) + thirdA(k + 1, m + 1, 0, e) + 2 * thirdA(k, m, 1, e)
    @table(4, logs(pA), 2)
    def phaseA(m: Nat, j: Nat, e: Nat) -> Real:
        return arctan(sgn(side(pA, 0)) * sgn(side(pA, 1))) ** j / factorial(j) * cpow(0, 1, m + j, e)
    def termA(f: Nat, l: Nat, m: Nat) -> Real:
        return sum(cmul(traceA(f, m, l + j, 0), traceA(f, m, l + j, 1), phaseA(m % 4, j, 0), phaseA(m % 4, j, 1), 0) for j in range(logs(pA) - l))
    @table(logs(pB) + 1, max(degrees(pA), degrees(pB)) + 1, 2, 2)
    def thirdB(k: Nat, m: Nat, f: Nat, e: Nat) -> Real:
        return sum((b + 1) ** f * val(flip(code(pB, k, m - b, b + f, e), b)) for b in range(min(m + 1, wid(pB, k, m))))
    @table(2, max(degrees(pA), degrees(pB)), logs(pB), 2)
    def traceB(f: Nat, m: Nat, k: Nat, e: Nat) -> Real:
        return thirdB(k, m, 0, e) if f == 0 else (m + 1) * thirdB(k, m + 1, 0, e) + thirdB(k + 1, m + 1, 0, e) + 2 * thirdB(k, m, 1, e)
    @table(4, logs(pB), 2)
    def phaseB(m: Nat, j: Nat, e: Nat) -> Real:
        return arctan(sgn(side(pB, 0)) * sgn(side(pB, 1))) ** j / factorial(j) * cpow(0, 1, m + j, e)
    def termB(f: Nat, l: Nat, m: Nat) -> Real:
        return sum(cmul(traceB(f, m, l + j, 0), traceB(f, m, l + j, 1), phaseB(m % 4, j, 0), phaseB(m % 4, j, 1), 0) for j in range(logs(pB) - l))
    return sum(0 if f + pB == 0 else sum(weight(r, l) * sum(r ** m * abs(termA(f, l, m) - termB(f, l, m)) for m in range(max(degrees(pA), degrees(pB))))
               for l in range(max(logs(pA), logs(pB)))) for f in range(2))

def through(p: Nat, g: Nat, t: Nat) -> Nat:
    return 1 if logs(p) == 0 or (centre(p, 0) == group(g, 1) and centre(p, 1) == segment(g, t, 3) and beside(p, 1, segment(g, t, 1), segment(g, t, 2)) == 1) else 0

assert all(group(g, 0) < pieces() and all(segment(g, t, 0) < pieces() for t in range(group(g, 2))) and (
    all(segment(g, t, 3) < node_sets() and 1 < contour(g, t) and 0 < extent(g, t) and clear(group(g, 0), g, t) == 1 and clear(segment(g, t, 0), g, t) == 1
        for t in range(group(g, 2))) and jumps(g) <= eps if group(g, 3) == 0 else
    all(0 < spread(segment(g, t, 3), segment(g, t, 1), segment(g, t, 2)) and spread(segment(g, t, 3), segment(g, t, 1), segment(g, t, 2)) <= 0.5
        and through(group(g, 0), g, t) == 1 and through(segment(g, t, 0), g, t) == 1 and ray(g, t) <= eps for t in range(group(g, 2))))
    for g in range(groups()))

# The piece on a rectangle of the grid (d = 0), or of the grid's mirror image (d = 1). Piece 0 is zero, and stands for the outside.
def piece(d: Nat, i: Nat, j: Nat) -> Nat:
    return owner(i, j) if d == 0 else mate(owner(j, i))

def fits(p: Nat, i: Nat, j: Nat) -> Nat:
    return 1 if (0 < p and p < pieces() and beside(p, 0, i, i + 1) == 1 and beside(p, 1, j, j + 1) == 1
        and spread(centre(p, 0), i, i + 1) ** 2 + spread(centre(p, 1), j, j + 1) ** 2 <= rad(p) ** 2
        and in_well(p) == (1 if well_start() <= i and i < well_end() and well_start() <= j and j < well_end() else 0)) else 0

def tested(p: Nat, q: Nat, i: Nat, j: Nat, g: Nat, t: Nat) -> Nat:
    return 1 if p == q or (g < groups() and t < group(g, 2) and group(g, 1) == i and segment(g, t, 1) <= j and j < segment(g, t, 2) and segment(g, t, 2) <= cells()
        and ((group(g, 0) == p and segment(g, t, 0) == q) or (group(g, 0) == q and segment(g, t, 0) == p))) else 0

assert logs(0) == 0 and X(0) == 0 and X(cells()) == 1 and well_start() < well_end() and well_end() <= cells() and all(X(i) < X(i + 1) for i in range(cells()))
assert all(fits(piece(d, i, j), i, j) == 1 for d in range(2) for i in range(cells()) for j in range(cells()))
assert all(tested(0 if i == 0 else piece(d, i - 1, j), piece(d, i, j) if i < cells() else 0, i, j, test(0, d, i, j), test(1, d, i, j)) == 1
           for d in range(2) for i in range(cells() + 1) for j in range(cells()))

def lowest(p: Nat, x: Real, y: Real) -> Real:
    @table(order(p), 2)
    def z(n: Nat, e: Nat) -> Real:
        return cpow(x, y, n, e)
    return sum(cmul(val(code(p, 0, a, b, 0)), val(code(p, 0, a, b, 1)), cmul(z(a, 0), z(a, 1), z(b, 0), -z(b, 1), 0),
                    cmul(z(a, 0), z(a, 1), z(b, 0), -z(b, 1), 1), 0) if a + b < order(p) else 0 for a in range(order(p)) for b in range(order(p)))

# The pieces are at least low, by their values at sample points.
def sample(i: Nat, j: Nat, u: Nat, v: Nat) -> Real:
    p = owner(i, j)
    dx = (X(i + 1) - X(i)) / samples(i, j)
    dy = (X(j + 1) - X(j)) / samples(j, i)
    return lowest(p, X(i) + (u + 1 / 2) * dx - X(centre(p, 0)), X(j) + (v + 1 / 2) * dy - X(centre(p, 1))) - (dx + dy) / 2 / rad(p) * norm(p, 1) - norm(p, 0)

assert all(0 < samples(i, j) and all(low <= sample(i, j, u, v) for u in range(samples(i, j)) for v in range(samples(j, i)))
           for i in range(cells()) for j in range(cells()))

# What the errors cost.
strength = 2 * abs(depth) + abs(lam)
assert (0 < eps and 0 < low and 0 < lagrange and 2 * lower <= lam - 2 * (cells() + 1) * high * eps / low ** 2 * (strength + 5)
        and lam + (cells() + 1) ** 2 * high * eps / low ** 2 * (8 * strength + 134) <= 2 * upper)
```

The certificate's arrays, by value or by size: cells = 17; well_start = 0; well_end = 9; series = 30; top = 5816; pieces = 53; groups = 56; node_sets = 20; seeds = 118475; seed_bits = 2600; seed_size: 118475; byte: 18772886; info: 30 × 15; quadrant: 30 × 4 × 4; terms: 30 × 45 × 3; row_series: 595; length: 595 × 5816; piece_series: 53; first_row: 53; swapped: 53; mate: 53; logs: 53; degrees: 53; width: 53; centre: 53 × 2; side: 53 × 2; block: 53 × 9; in_well: 53; series_order = [3, 2, 1, 12, 13, 16, 2, 3, 2, 2, 3, 2, 3, 3, 3, 2, 8, 4, 7, 7, 4, 3, 3, 2, 2, 3, 3, 3, 7, 5]; owner: 17 × 17; samples: 17 × 17; test: 2 × 2 × 18 × 17; group: 56 × 4; segment: 56 × 3 × 4; node_count = [1827, 1596, 1491, 1394, 1303, 1218, 1138, 1063, 994, 929, 868, 811, 758, 709, 662, 619, 541, 386, 337, 315]; cut: 35; series_radius: 30; half_node: 20 × 1827; contour: 56 × 3.

## Proof

Comments that start with `-->` or `/->` are Lean's own output: what is new in the first goal and its hypotheses before the next tactic, apart from very long entries. In them, … is a subterm that hasn't changed since that goal or hypothesis was last shown.

```lean
/-! ## Neumann bracketing, and the reduction to an atom in the corner of its cell -/
noncomputable section
namespace RDM
open MeasureTheory Set Filter Topology

abbrev Fn := ℝ → ℝ → ℝ

/-- Measurable and locally bounded. -/
def Nice (f : Fn) : Prop := Measurable (fun p : ℝ × ℝ => f p.1 p.2) ∧
  ∀ R : ℝ, ∃ C, ∀ x y, |x| ≤ R → |y| ≤ R → |f x y| ≤ C

lemma Nice.add {f g : Fn} (hf : Nice f) (hg : Nice g) : Nice fun x y => f x y + g x y := by
  refine ⟨hf.1.add hg.1, fun R => ?_⟩
  --> R : ℝ  ⊢ ∃ C, ∀ (x y : ℝ), |x| ≤ R → |y| ≤ R → |(fun x y => f x y + g x y) x y| ≤ C
  obtain ⟨C, h⟩ := hf.2 R
  --> C : ℝ;  h : ∀ (x y : ℝ), |x| ≤ R → |y| ≤ R → |f x y| ≤ C
  obtain ⟨D, k⟩ := hg.2 R
  --> D : ℝ;  k : ∀ (x y : ℝ), |x| ≤ R → |y| ≤ R → |g x y| ≤ D
  exact ⟨C + D, fun x y a b => (abs_add_le _ _).trans (add_le_add (h x y a b) (k x y a b))⟩

lemma Nice.mul {f g : Fn} (hf : Nice f) (hg : Nice g) : Nice fun x y => f x y * g x y := by
  refine ⟨hf.1.mul hg.1, fun R => ?_⟩
  --> R : ℝ  ⊢ ∃ C, ∀ (x y : ℝ), |x| ≤ R → |y| ≤ R → |(fun x y => f x y * g x y) x y| ≤ C
  obtain ⟨C, h⟩ := hf.2 R
  --> C : ℝ;  h : ∀ (x y : ℝ), |x| ≤ R → |y| ≤ R → |f x y| ≤ C
  obtain ⟨D, k⟩ := hg.2 R
  --> D : ℝ;  k : ∀ (x y : ℝ), |x| ≤ R → |y| ≤ R → |g x y| ≤ D
  refine ⟨C * D, fun x y a b => ?_⟩
  --> x y : ℝ;  a : |x| ≤ R;  b : |y| ≤ R  ⊢ |(fun x y => f x y * g x y) x y| ≤ C * D
  rw [abs_mul]
  --> ⊢ |f x y| * |g x y| ≤ C * D
  exact mul_le_mul (h x y a b) (k x y a b) (abs_nonneg _) ((abs_nonneg _).trans (h x y a b))

lemma Nice.sq {f : Fn} (hf : Nice f) : Nice fun x y => f x y ^ 2 := by
  simpa only [pow_two] using hf.mul hf

lemma nice_cont {f : Fn} (h : Continuous fun p : ℝ × ℝ => f p.1 p.2) : Nice f := by
  refine ⟨h.measurable, fun R => ?_⟩
  --> R : ℝ  ⊢ ∃ C, ∀ (x y : ℝ), |x| ≤ R → |y| ≤ R → |f x y| ≤ C
  obtain ⟨C, hC⟩ := (isCompact_closedBall (0 : ℝ × ℝ) R).exists_bound_of_continuousOn h.continuousOn
  --> C : ℝ;  hC : ∀ x ∈ Metric.closedBall 0 R, ‖f x.1 x.2‖ ≤ C
  exact ⟨C, fun x y a b => hC (x, y) (by simp [a, b])⟩

lemma nice_const (c : ℝ) : Nice fun _ _ => c := nice_cont continuous_const

lemma Nice.swap {f : Fn} (hf : Nice f) : Nice fun x y => f y x :=
  ⟨hf.1.comp measurable_swap, fun R => (hf.2 R).imp fun _ h x y a b => h y x b a⟩

lemma Nice.affine {f : Fn} (hf : Nice f) (c d : ℝ) : Nice fun x y => f (c * x + d) y := by
  refine ⟨hf.1.comp (f := fun p : ℝ × ℝ => (c * p.1 + d, p.2)) (by fun_prop), fun R => ?_⟩
  --> R : ℝ  ⊢ ∃ C, ∀ (x y : ℝ), |x| ≤ R → |y| ≤ R → |(fun x y => f (c * x + d) y) x y| ≤ C
  refine (hf.2 (max (|c| * R + |d|) R)).imp fun C h x y a b => h _ _ (le_max_of_le_left ?_) (le_max_of_le_right b)
  --> C : ℝ;  h : ∀ (x y : ℝ), |x| ≤ max (|c| * R + |d|) R → |y| ≤ max (|c| * R + |d|) R → |f x y| ≤ C
  --> x y : ℝ;  a : |x| ≤ R;  b : |y| ≤ R  ⊢ |c * x + d| ≤ |c| * R + |d|
  grw [abs_add_le, abs_mul, a]

lemma Nice.on {f : Fn} (hf : Nice f) {s : Set (ℝ × ℝ)} (hs : Bornology.IsBounded s) :
    IntegrableOn (fun p : ℝ × ℝ => f p.1 p.2) s := by
  obtain ⟨R, hR⟩ := hs.subset_closedBall 0
  --> R : ℝ;  hR : s ⊆ Metric.closedBall 0 R
  obtain ⟨C, hC⟩ := hf.2 R
  --> C : ℝ;  hC : ∀ (x y : ℝ), |x| ≤ R → |y| ≤ R → |f x y| ≤ C
  refine (Measure.integrableOn_of_bounded (M := C) measure_closedBall_lt_top.ne hf.1.aestronglyMeasurable ?_).mono_set hR
  --> ⊢ ∀ᵐ (a : ℝ × ℝ) ∂volume.restrict (Metric.closedBall 0 R), ‖f a.1 a.2‖ ≤ C
  filter_upwards [ae_restrict_mem Metric.isClosed_closedBall.measurableSet] with p hp
  --> p : ℝ × ℝ;  hp : p ∈ Metric.closedBall 0 R  ⊢ ‖f p.1 p.2‖ ≤ C
  rw [mem_closedBall_zero_iff, norm_prod_le_iff] at hp
  --> hp : ‖p.1‖ ≤ R ∧ ‖p.2‖ ≤ R
  exact hC _ _ hp.1 hp.2

lemma Nice.ix {f : Fn} (hf : Nice f) (y a b : ℝ) : IntervalIntegrable (fun x => f x y) volume a b := by
  obtain ⟨R, hR⟩ := (isCompact_uIcc (a := a) (b := b)).isBounded.subset_closedBall 0
  --> R : ℝ;  hR : uIcc a b ⊆ Metric.closedBall 0 R
  obtain ⟨C, hC⟩ := hf.2 (max R |y|)
  --> C : ℝ;  hC : ∀ (x y_1 : ℝ), |x| ≤ max R |y| → |y_1| ≤ max R |y| → |f x y_1| ≤ C
  refine IntegrableOn.intervalIntegrable (Measure.integrableOn_of_bounded (M := C) isCompact_uIcc.measure_lt_top.ne
    (hf.1.comp (measurable_id.prodMk measurable_const)).aestronglyMeasurable ?_)
  --> ⊢ ∀ᵐ (a : ℝ) ∂volume.restrict (uIcc a b), ‖f a y‖ ≤ C
  filter_upwards [ae_restrict_mem measurableSet_uIcc] with x hx
  --> x : ℝ;  hx : x ∈ uIcc a b  ⊢ ‖f x y‖ ≤ C
  exact hC _ _ (le_max_of_le_left (mem_closedBall_zero_iff.1 (hR hx))) (le_max_right _ _)

lemma Nice.prod {f : Fn} (hf : Nice f) (a b c d : ℝ) :
    Integrable (Function.uncurry f) ((volume.restrict (Ioc a b)).prod (volume.restrict (Ioc c d))) := by
  rw [Measure.prod_restrict]
  --> ⊢ Integrable (Function.uncurry f) ((volume.prod volume).restrict (Ioc a b ×ˢ Ioc c d))
  exact hf.on ((Metric.isBounded_Ioc a b).prod (Metric.isBounded_Ioc c d))

lemma Nice.iy {f : Fn} (hf : Nice f) (a b c d : ℝ) : IntervalIntegrable (fun y => ∫ x in a..b, f x y) volume c d :=
  ⟨(hf.prod a b c d).integral_prod_right.sub (hf.prod b a c d).integral_prod_right,
   (hf.prod a b d c).integral_prod_right.sub (hf.prod b a d c).integral_prod_right⟩

/-- The integral over `[a, a'] × [b, b + 1]`. -/
def strip (f : Fn) (a a' b : ℝ) : ℝ := ∫ y in b..b + 1, ∫ x in a..a', f x y

def box (f : Fn) (a b : ℝ) : ℝ := strip f a (a + 1) b

lemma strip_add {f : Fn} (hf : Nice f) (a a' a'' b : ℝ) : strip f a a' b + strip f a' a'' b = strip f a a'' b := by
  unfold strip
  --> ⊢ (∫ (y : ℝ) in b..b + 1, ∫ (x : ℝ) in a..a', f x y) + ∫ (y : ℝ) in b..b + 1, ∫ (x : ℝ) in a'..a'', f x y = ∫ (y : ℝ) in b..b + 1, ∫ (x : ℝ) in a..a'', f x y
  rw [← intervalIntegral.integral_add (hf.iy ..) (hf.iy ..)]
  --> ⊢ ∫ (x : ℝ) in b..b + 1, (∫ (x_1 : ℝ) in a..a', f x_1 x) + ∫ (x_1 : ℝ) in a'..a'', f x_1 x = …
  simp only [intervalIntegral.integral_add_adjacent_intervals (hf.ix ..) (hf.ix ..)]

lemma strip_mono {f g : Fn} (hf : Nice f) (hg : Nice g) {a a' b : ℝ} (ha : a ≤ a')
    (h : ∀ x ∈ Ioo a a', ∀ y ∈ Ioo b (b + 1), f x y ≤ g x y) : strip f a a' b ≤ strip g a a' b :=
  intervalIntegral.integral_mono_on_of_le_Ioo (by linarith) (hf.iy ..) (hg.iy ..) fun y hy =>
    intervalIntegral.integral_mono_on_of_le_Ioo ha (hf.ix ..) (hg.ix ..) fun x hx => h x hx y hy

lemma int_congr {f g : ℝ → ℝ} {a b : ℝ} (ha : a ≤ b) (h : ∀ x ∈ Ioo a b, f x = g x) :
    ∫ x in a..b, f x = ∫ x in a..b, g x := …  -- left out, as it's much like another proof

lemma strip_congr {f g : Fn} {a a' b : ℝ} (ha : a ≤ a')
    (h : ∀ x ∈ Ioo a a', ∀ y ∈ Ioo b (b + 1), f x y = g x y) : strip f a a' b = strip g a a' b :=
  int_congr (by linarith) fun y hy => int_congr ha fun x hx => h x hx y hy

lemma strip_affine (f : Fn) (c d a a' b : ℝ) :
    c * strip (fun x y => f (c * x + d) y) a a' b = strip f (c * a + d) (c * a' + d) b := by
  unfold strip
  --> ⊢ c * ∫ (y : ℝ) in b..b + 1, ∫ (x : ℝ) in a..a', (fun x y => f (c * x + d) y) x y = ∫ (y : ℝ) in b..b + 1, ∫ (x : ℝ) in c * a + d..c * a' + d, f x y
  rw [← intervalIntegral.integral_const_mul]
  --> ⊢ ∫ (x : ℝ) in b..b + 1, c * ∫ (x_1 : ℝ) in a..a', (fun x y => f (c * x + d) y) x_1 x = …
  congr 1; ext y
  --> y : ℝ
  --> ⊢ c * ∫ (x : ℝ) in a..a', (fun x y => f (c * x + d) y) x y = ∫ (x : ℝ) in c * a + d..c * a' + d, f x y
  exact intervalIntegral.mul_integral_comp_mul_add (f := fun x => f x y) c d

lemma box_swap {f : Fn} (hf : Nice f) (a b : ℝ) : box (fun x y => f y x) b a = box f a b := by
  simp only [box, strip, intervalIntegral.integral_of_le (le_add_of_nonneg_right zero_le_one)]
  --> ⊢ ∫ (y : ℝ) in Ioc a (a + 1), ∫ (x : ℝ) in Ioc b (b + 1), f y x ∂volume ∂volume = ∫ (y : ℝ) in Ioc b (b + 1), ∫ (x : ℝ) in Ioc a (a + 1), f x y ∂volume ∂volume
  exact integral_integral_swap (hf.prod ..)

lemma box_add {f g : Fn} (hf : Nice f) (hg : Nice g) (a b : ℝ) :
    box (fun x y => f x y + g x y) a b = box f a b + box g a b := by
  simp only [box, strip, intervalIntegral.integral_add (hf.ix ..) (hg.ix ..)]
  --> ⊢ ∫ (y : ℝ) in b..b + 1, (∫ (x : ℝ) in a..a + 1, f x y) + ∫ (x : ℝ) in a..a + 1, g x y = (∫ (y : ℝ) in b..b + 1, ∫ (x : ℝ) in a..a + 1, f x y) + ∫ (y : ℝ) in b..b + 1, ∫ (x : ℝ) in a..a + 1, g x y
  exact intervalIntegral.integral_add (hf.iy ..) (hg.iy ..)

def Lip (K : NNReal) (ψ : Fn) : Prop := (∀ y, LipschitzWith K fun x => ψ x y) ∧ ∀ x, LipschitzWith K fun y => ψ x y

lemma Lip.swap {K ψ} (h : Lip K ψ) : Lip K fun x y => ψ y x := ⟨h.2, h.1⟩

lemma Lip.joint {K ψ} (h : Lip K ψ) : LipschitzWith (K + K) fun p : ℝ × ℝ => ψ p.1 p.2 :=
  LipschitzWith.uncurry h.1 h.2

lemma Lip.comp {K ψ} (h : Lip K ψ) {f g : ℝ → ℝ} (hf : LipschitzWith 1 f) (hg : LipschitzWith 1 g) :
    Lip K fun x y => ψ (f x) (g y) :=
  ⟨fun y => mul_one K ▸ (h.1 (g y)).comp hf, fun x => mul_one K ▸ (h.2 (f x)).comp hg⟩

lemma lip_of_joint {K} {ψ : ℝ × ℝ → ℝ} (h : LipschitzWith K ψ) : Lip K fun x y => ψ (x, y) :=
  ⟨fun y => mul_one K ▸ h.comp (LipschitzWith.prodMk_right y), fun x => mul_one K ▸ h.comp (LipschitzWith.prodMk_left x)⟩

lemma lip_one {f : ℝ → ℝ} (h : ∀ x y, f x ≤ f y + |x - y|) : LipschitzWith 1 f := LipschitzWith.of_le_add h

def dx (ψ : Fn) : Fn := fun x y => deriv (fun t => ψ t y) x
def dy (ψ : Fn) : Fn := fun x y => deriv (fun t => ψ x t) y

/-- Twice the density of the energy, if `V` is twice the potential less the bound. -/
def dens (V ψ : Fn) : Fn := fun x y => dx ψ x y ^ 2 + dy ψ x y ^ 2 + V x y * ψ x y ^ 2

lemma Lip.dx_le {K ψ} (h : Lip K ψ) (x y : ℝ) : |dx ψ x y| ≤ K := norm_deriv_le_of_lipschitz (h.1 y)
lemma Lip.dy_le {K ψ} (h : Lip K ψ) (x y : ℝ) : |dy ψ x y| ≤ K := norm_deriv_le_of_lipschitz (h.2 x)
lemma Lip.nice {K ψ} (h : Lip K ψ) : Nice ψ := nice_cont h.joint.continuous

lemma Lip.nice_dy {K ψ} (h : Lip K ψ) : Nice (dy ψ) :=
  ⟨measurable_deriv_with_param (f := ψ) h.joint.continuous, fun _ => ⟨K, fun x y _ _ => h.dy_le x y⟩⟩

lemma Lip.nice_dx {K ψ} (h : Lip K ψ) : Nice (dx ψ) := h.swap.nice_dy.swap

lemma Lip.dens {K ψ V} (h : Lip K ψ) (hV : Nice V) : Nice (dens V ψ) :=
  (h.nice_dx.sq.add h.nice_dy.sq).add (hV.mul h.nice.sq)

/-- The energy on the unit square with corner `(a, b)` is nonnegative, with no boundary condition. -/
def Neu (V : Fn) (a b : ℝ) : Prop := ∀ K ψ, Lip K ψ → 0 ≤ box (dens V ψ) a b

lemma Neu.swap {V a b} (h : Neu V a b) (hV : Nice V) (hs : ∀ x y, V x y = V y x) : Neu V b a := by
  intro K ψ hψ
  --> K : NNReal;  ψ : Fn;  hψ : Lip K ψ  ⊢ 0 ≤ box (dens V ψ) b a
  rw [← box_swap (hψ.dens hV)]
  --> ⊢ 0 ≤ box (fun x y => dens V ψ y x) a b
  convert h K _ hψ.swap using 2
  --> ⊢ (fun x y => dens V ψ y x) = dens V fun x y => ψ y x
  ext x y
  --> x y : ℝ  ⊢ dens V ψ y x = dens V (fun x y => ψ y x) x y
  simp only [dens, dx, dy, hs x y]; /-> ⊢ deriv (fun t => ψ t x) y ^ 2 + deriv (fun t => ψ y t) x ^ 2 + V y x * ψ y x ^ 2 = deriv (fun t => ψ y t) x ^ 2 + deriv (fun t => ψ t x) y ^ 2 + V y x * ψ y x ^ 2 -/ ring

lemma deriv_affine (f : ℝ → ℝ) (c d x : ℝ) : deriv (fun t => f (c * t + d)) x = c * deriv f (c * x + d) := by
  rw [← deriv_comp_add_const]
  --> ⊢ deriv (fun t => f (c * t + d)) x = c * deriv (fun x => f (x + d)) (c * x)
  exact deriv_comp_mul_left c (fun t => f (t + d)) x

/-- Stretch the empty part of the cell. -/
lemma Neu.half {V : Fn} {b w c σ : ℝ} (h : Neu V 0 b) (hV : Nice V) (w0 : 0 ≤ w) (w1 : w ≤ 1)
    (hc : ∀ x y, w ≤ x → V x y = c) (s0 : 0 ≤ σ) (s1 : σ ≤ 1) {K ψ} (hψ : Lip K ψ) :
    0 ≤ σ * strip (dens V ψ) 0 w b + strip (dens V ψ) w (w + σ * (1 - w)) b := by
  set τ : ℝ → ℝ := fun x => σ * x + (1 - σ) * min x w with hτ
  have l : Lip K fun x y => ψ (τ x) y := hψ.comp (g := id) (lip_one fun x y => by
    --> x y : ℝ  ⊢ τ x ≤ τ y + |x - y|
    have h1 := le_abs_self (x - y)
    --> h1 : x - y ≤ |x - y|
    have h2 : min x w ≤ min y w + |x - y| := by grind
    simp only [hτ]; nlinarith) LipschitzWith.id
  have h0 := h K _ l
  --> h0 : 0 ≤ box (dens V fun x y => ψ (τ x) y) 0 b
  rw [box, zero_add, ← strip_add (l.dens hV) 0 w] at h0
  --> h0 : 0 ≤ strip (dens V fun x y => ψ (τ x) y) 0 w b + strip (dens V fun x y => ψ (τ x) y) w 1 b
  have h1 : strip (dens V fun x y => ψ (τ x) y) 0 w b = strip (dens V ψ) 0 w b := by
    refine strip_congr w0 fun x hx y _ => ?_
    --> x : ℝ;  hx : x ∈ Ioo 0 w;  y : ℝ;  x✝ : y ∈ Ioo b (b + 1)
    --> ⊢ dens V (fun x y => ψ (τ x) y) x y = dens V ψ x y
    have e : ∀ t < w, τ t = t := fun t ht => by simp only [hτ, min_eq_left ht.le]; /-> t : ℝ;  ht : t < w  ⊢ σ * t + (1 - σ) * t = t -/ ring
    have : (fun t => ψ (τ t) y) =ᶠ[𝓝 x] fun t => ψ t y := (eventually_lt_nhds hx.2).mono fun t ht => by simp only [e t ht]
    simp only [dens, dx, dy, this.deriv_eq, e x hx.2]
  have h2 : strip (dens V fun x y => ψ (τ x) y) w 1 b ≤ strip (fun x y => dens V ψ (σ * x + (1 - σ) * w) y) w 1 b := by
    refine strip_mono (l.dens hV) ((hψ.dens hV).affine _ _) w1 fun x hx y _ => ?_
    --> x : ℝ;  hx : x ∈ Ioo w 1;  y : ℝ;  x✝ : y ∈ Ioo b (b + 1)
    --> ⊢ dens V (fun x y => ψ (τ x) y) x y ≤ dens V ψ (σ * x + (1 - σ) * w) y
    have e : ∀ t, w < t → τ t = σ * t + (1 - σ) * w := fun t ht => by simp only [hτ, min_eq_right ht.le]
    have : (fun t => ψ (τ t) y) =ᶠ[𝓝 x] fun t => ψ (σ * t + (1 - σ) * w) y :=
      (eventually_gt_nhds hx.1).mono fun t ht => by simp only [e t ht]
    simp only [dens, dx, dy, this.deriv_eq, e x hx.1, deriv_affine (fun t => ψ t y), hc x y hx.1.le,
      hc (σ * x + (1 - σ) * w) y (by nlinarith [hx.1]), mul_pow, add_le_add_iff_right]
    --> ⊢ σ ^ 2 * deriv (fun t => ψ t y) (σ * x + (1 - σ) * w) ^ 2 ≤ deriv (fun t => ψ t y) (σ * x + (1 - σ) * w) ^ 2
    exact mul_le_of_le_one_left (sq_nonneg _) (by nlinarith)
  have h3 := strip_affine (dens V ψ) σ ((1 - σ) * w) w 1 b
  --> h3 : σ * strip (fun x y => dens V ψ (σ * x + (1 - σ) * w) y) w 1 b = strip (dens V ψ) (σ * w + (1 - σ) * w) (σ * 1 + (1 - σ) * w) b
  rw [show σ * w + (1 - σ) * w = w by ring, show σ * 1 + (1 - σ) * w = w + σ * (1 - w) by ring] at h3
  --> h3 : σ * strip (fun x y => dens V ψ (σ * x + (1 - σ) * w) y) w 1 b = strip (dens V ψ) w (w + σ * (1 - w)) b
  nlinarith

/-- The energy is concave in the atom's position, so it is least at a wall. -/
lemma Neu.slide {V : Fn} {b w c t : ℝ} (h : Neu V 0 b) (hV : Nice V) (w0 : 0 ≤ w)
    (hc : ∀ x y, w ≤ x → V x y = c) (hs : ∀ x y, V (-1 * x + w) y = V x y) (t0 : 0 ≤ t) (t1 : t ≤ 1 - w) : Neu V (-t) b := by
  obtain rfl | t0 := t0.eq_or_lt
  --> t0 : 0 ≤ 0;  t1 : 0 ≤ 1 - w  ⊢ Neu V (-0) b
  · simpa using h
  --> t0 : 0 < t
  obtain ⟨σ, s0, s1, rfl⟩ : ∃ σ, 0 ≤ σ ∧ σ ≤ 1 ∧ t = σ * (1 - w) :=
    have p := t0.trans_le t1
    ⟨t / (1 - w), by positivity, (div_le_one p).2 t1, by field_simp⟩
  --> ⊢ Neu V (-(σ * (1 - w))) b
  intro K ψ hψ
  --> K : NNReal;  ψ : Fn;  hψ : Lip K ψ  ⊢ 0 ≤ box (dens V ψ) (-(σ * (1 - w))) b
  have w1 : w ≤ 1 := by linarith
  have h1 := h.half (σ := 1 - σ) hV w0 w1 hc (by linarith) (by linarith) hψ
  --> h1 : 0 ≤ (1 - σ) * strip (dens V ψ) 0 w b + strip (dens V ψ) w (w + (1 - σ) * (1 - w)) b
  have h2 := h.half hV w0 w1 hc s0 s1 (hψ.comp (f := fun x => -1 * x + w) (g := fun y => y) (lip_one (by grind)) LipschitzWith.id)
  --> h2 : 0 ≤ σ * strip (dens V fun x y => ψ (-1 * x + w) y) 0 w b + strip (dens V fun x y => ψ (-1 * x + w) y) w (w + σ * (1 - w)) b
  have e : (dens V fun x y => ψ (-1 * x + w) y) = fun x y => dens V ψ (-1 * x + w) y := by
    ext x y
    --> x y : ℝ  ⊢ dens V (fun x y => ψ (-1 * x + w) y) x y = dens V ψ (-1 * x + w) y
    simp only [dens, dx, dy, deriv_affine (fun t => ψ t y), hs]; /-> ⊢ (-1 * deriv (fun t => ψ t y) (-1 * x + w)) ^ 2 + deriv (fun t => ψ (-1 * x + w) t) y ^ 2 + V x y * ψ (-1 * x + w) y ^ 2 = deriv (fun t => ψ t y) (-1 * x + w) ^ 2 + deriv (fun t => ψ (-1 * x + w) t) y ^ 2 + V x y * ψ (-1 * x + w) y ^ 2 -/ ring
  rw [e] at h2
  --> h2 : 0 ≤ σ * strip (fun x y => dens V ψ (-1 * x + w) y) 0 w b + strip (fun x y => dens V ψ (-1 * x + w) y) w (w + σ * (1 - w)) b
  have a1 := strip_affine (dens V ψ) (-1) w 0 w b
  --> a1 : -1 * strip (fun x y => dens V ψ (-1 * x + w) y) 0 w b = strip (dens V ψ) (-1 * 0 + w) (-1 * w + w) b
  have a2 := strip_affine (dens V ψ) (-1) w w (w + σ * (1 - w)) b
  --> a2 : -1 * strip (fun x y => dens V ψ (-1 * x + w) y) w (w + σ * (1 - w)) b = strip (dens V ψ) (-1 * w + w) (-1 * (w + σ * (1 - w)) + w) b
  rw [show -1 * w + w = 0 by ring] at a1 a2
  --> a1 : -1 * strip (fun x y => dens V ψ (-1 * x + w) y) 0 w b = strip (dens V ψ) (-1 * 0 + w) 0 b
  --> a2 : … = strip (dens V ψ) 0 (-1 * (w + σ * (1 - w)) + w) b
  rw [show -1 * 0 + w = w by ring] at a1
  --> a1 : -1 * strip (fun x y => dens V ψ (-1 * x + w) y) 0 w b = strip (dens V ψ) w 0 b
  rw [show -1 * (w + σ * (1 - w)) + w = -(σ * (1 - w)) by ring] at a2
  --> a2 : -1 * strip (fun x y => dens V ψ (-1 * x + w) y) w (w + σ * (1 - w)) b = strip (dens V ψ) 0 (-(σ * (1 - w))) b
  rw [show w + (1 - σ) * (1 - w) = -(σ * (1 - w)) + 1 by ring] at h1
  --> h1 : 0 ≤ (1 - σ) * strip (dens V ψ) 0 w b + strip (dens V ψ) w (-(σ * (1 - w)) + 1) b
  have A := fun p q r => strip_add (hψ.dens hV) p q r b
  --> A : ∀ (p q r : ℝ), strip (dens V ψ) p q b + strip (dens V ψ) q r b = strip (dens V ψ) p r b
  unfold box
  --> ⊢ 0 ≤ strip (dens V ψ) (-(σ * (1 - w))) (-(σ * (1 - w)) + 1) b
  generalize -(σ * (1 - w)) = a at *
  --> a : ℝ;  h1 : 0 ≤ (1 - σ) * strip (dens V ψ) 0 w b + strip (dens V ψ) w (a + 1) b
  --> a2 : -1 * strip (fun x y => dens V ψ (-1 * x + w) y) w (w + σ * (1 - w)) b = strip (dens V ψ) 0 a b
  --> ⊢ 0 ≤ strip (dens V ψ) a (a + 1) b
  have a3 : strip (fun x y => dens V ψ (-1 * x + w) y) 0 w b = strip (dens V ψ) 0 w b := by linarith [A 0 w 0, A 0 0 0]
  rw [a3] at h2
  --> h2 : 0 ≤ σ * strip (dens V ψ) 0 w b + strip (fun x y => dens V ψ (-1 * x + w) y) w (w + σ * (1 - w)) b
  linarith [A 0 a (a + 1), A 0 w (a + 1)]

/-- Twice the potential less the energy `l / 2`, for an atom displaced by `(-ρ, -ρ)` in the unit square. -/
def corner (ρ l : ℝ) : Fn := fun x y => -2 * depth * (profile (x - (1 / 2 - ρ)) * profile (y - (1 / 2 - ρ))) - l

@[fun_prop] lemma profile_cont : Continuous profile := by unfold profile; /-> ⊢ Continuous fun t => max 0 (1 - (t / radius) ^ 2) ^ 2 -/ fun_prop

lemma profile_neg (t : ℝ) : profile (-t) = profile t := by simp [profile, neg_div]

lemma profile_zero (r0 : 0 < radius) {t : ℝ} (h : radius ≤ |t|) : profile t = 0 := by
  have : 1 ≤ (t / radius) ^ 2 := by
    rw [div_pow, one_le_div (by positivity), ← sq_abs t]; /-> ⊢ radius ^ 2 ≤ |t| ^ 2 -/ gcongr
  simp only [profile, max_eq_left (sub_nonpos.2 this)]; /-> ⊢ 0 ^ 2 = 0 -/ norm_num

lemma profile_le (s t : ℝ) : |profile s * profile t| ≤ 1 := by
  have h : ∀ t, |profile t| ≤ 1 := fun t => by
    --> ⊢ |profile t| ≤ 1
    rw [profile, abs_sq]
    --> ⊢ max 0 (1 - (t / radius) ^ 2) ^ 2 ≤ 1
    exact pow_le_one₀ (le_max_left _ _) (max_le zero_le_one (by nlinarith [sq_nonneg (t / radius)]))
  grw [abs_mul, h, h, one_mul]

lemma corner_nice (ρ l : ℝ) : Nice (corner ρ l) := nice_cont (by unfold corner; /-> ⊢ Continuous fun p => -2 * depth * (profile (p.1 - (1 / 2 - ρ)) * profile (p.2 - (1 / 2 - ρ))) - l -/ fun_prop)

lemma Neu.anywhere {ρ l s t : ℝ} (h : Neu (corner ρ l) 0 0) (r0 : 0 < radius) (r1 : ρ + radius ≤ 1 / 2)
    (hs : |s| ≤ ρ) (ht : |t| ≤ ρ) : Neu (corner ρ l) (-(ρ + s)) (-(ρ + t)) := by
  have key : ∀ b s, |s| ≤ ρ → Neu (corner ρ l) 0 b → Neu (corner ρ l) (-(ρ + s)) b := fun b s hs h => by
    --> hs✝ : |s✝| ≤ ρ;  b : ℝ;  h : Neu (corner ρ l) 0 b  ⊢ Neu (corner ρ l) (-(ρ + s)) b
    refine h.slide (w := 1 - 2 * ρ) (c := -l) (corner_nice ..) (by linarith) (fun x y hx => ?_) (fun x y => ?_) (by grind) (by grind)
    --> x y : ℝ;  hx : 1 - 2 * ρ ≤ x  ⊢ corner ρ l x y = -l
    · rw [corner, profile_zero r0 (t := x - (1 / 2 - ρ)) (by grind)]; /-> ⊢ -2 * depth * (0 * profile (y - (1 / 2 - ρ))) - l = -l -/ ring
    --> x y : ℝ  ⊢ corner ρ l (-1 * x + (1 - 2 * ρ)) y = corner ρ l x y
    · rw [corner, corner, ← profile_neg (x - _)]; congr 4; /-> ⊢ -1 * x + (1 - 2 * ρ) - (1 / 2 - ρ) = -(x - (1 / 2 - ρ)) -/ ring
  exact key _ s hs ((key 0 t ht h).swap (corner_nice ..) fun x y => by simp only [corner]; /-> x y : ℝ  ⊢ -2 * depth * (profile (x - (1 / 2 - ρ)) * profile (y - (1 / 2 - ρ))) - l = -2 * depth * (profile (y - (1 / 2 - ρ)) * profile (x - (1 / 2 - ρ))) - l -/ ring)

def pt (x y : ℝ) : Space := !₂[x, y]

def whole (u : (Fin 2 → ℤ) → Space) (l : ℝ) : Fn := fun x y => 2 * potential u (pt x y) - l

lemma whole_eq (r0 : 0 < radius) (r1 : reach + radius ≤ 1 / 2) {u : (Fin 2 → ℤ) → Space} (hu : ∀ n k, |u n k| ≤ reach)
    (l : ℝ) {x y : ℝ} (i j : ℤ) (hx : |x - i| ≤ 1 / 2) (hy : |y - j| ≤ 1 / 2) :
    whole u l x y = -2 * depth * (profile (x - i - u ![i, j] 0) * profile (y - j - u ![i, j] 1)) - l := by
  have key : ∀ (x s : ℝ) (i m : ℤ), |x - i| ≤ 1 / 2 → |s| ≤ reach → m ≠ i → profile (x - m - s) = 0 := by
    intro x s i m a b c
    --> hx : |x✝ - ↑i✝| ≤ 1 / 2;  s : ℝ;  m : ℤ;  a : |x - ↑i| ≤ 1 / 2;  b : |s| ≤ reach;  c : m ≠ i
    have : (1 : ℝ) ≤ |(m : ℝ) - i| := by exact_mod_cast Int.one_le_abs (sub_ne_zero.2 c)
    exact profile_zero r0 (by grind)
  rw [whole, potential, tsum_eq_single ![i, j]]
  --> ⊢ 2 * (-depth * ∏ k, profile ((pt x y).ofLp k - ↑(![i, j] k) - (u ![i, j]).ofLp k)) - l = …
  · simp [pt]; /-> ⊢ 2 * (depth * …) = 2 * depth * (profile (x - ↑i - (u ![i, j]).ofLp 0) * profile (y - ↑j - (u ![i, j]).ofLp 1)) -/ ring
  --> ⊢ ∀ (b' : Fin (Nat.succ 0).succ → ℤ), b' ≠ ![i, j] → ∏ k, profile ((pt x y).ofLp k - ↑(b' k) - (u b').ofLp k) = 0
  · intro n hn
    --> n : Fin (Nat.succ 0).succ → ℤ;  hn : n ≠ ![i, j]
    --> ⊢ ∏ k, profile ((pt x y).ofLp k - ↑(n k) - (u n).ofLp k) = 0
    by_cases h : n 0 = i
    --> h : n 0 = i
    · have : n 1 ≠ j := fun k => hn (by ext t; /-> k : n 1 = j;  t : Fin (Nat.succ 0).succ  ⊢ n t = ![i, j] t -/ fin_cases t <;> simpa)
      simp [pt, key y _ j (n 1) hy (hu n 1) this]
    --> h : ¬n 0 = i
    · simp [pt, key x _ i (n 0) hx (hu n 0) h]

lemma whole_le (r0 : 0 < radius) (r1 : reach + radius ≤ 1 / 2) {u : (Fin 2 → ℤ) → Space} (hu : ∀ n k, |u n k| ≤ reach)
    (l x y : ℝ) : |whole u l x y| ≤ |-2 * depth| + |l| := by
  rw [whole_eq r0 r1 hu l _ _ (abs_sub_round x) (abs_sub_round y)]
  --> ⊢ |-2 * depth * (profile (x - ↑(round x) - (u ![round x, round y]).ofLp 0) * profile (y - ↑(round y) - (u ![round x, round y]).ofLp 1)) - l| ≤ |-2 * depth| + |l|
  grw [abs_sub, abs_mul, profile_le, mul_one]

lemma whole_nice (r0 : 0 < radius) (r1 : reach + radius ≤ 1 / 2) {u : (Fin 2 → ℤ) → Space} (hu : ∀ n k, |u n k| ≤ reach)
    (l : ℝ) : Nice (whole u l) := by
  refine ⟨?_, fun _ => ⟨_, fun x y _ _ => whole_le r0 r1 hu l x y⟩⟩
  --> ⊢ Measurable fun p => whole u l p.1 p.2
  simp only [fun x y => whole_eq r0 r1 hu l _ _ (abs_sub_round x) (abs_sub_round y)]
  --> ⊢ Measurable fun p => -2 * depth * (profile (p.1 - ↑(round p.1) - (u ![round p.1, round p.2]).ofLp 0) * profile (p.2 - ↑(round p.2) - (u ![round p.1, round p.2]).ofLp 1)) - l
  have m : Measurable (round : ℝ → ℤ) := by
    rw [show (round : ℝ → ℤ) = fun x => ⌊x + 1 / 2⌋ from funext round_eq]
    --> ⊢ Measurable fun x => ⌊x + 1 / 2⌋
    exact Int.measurable_floor.comp (by fun_prop)
  have : Measurable fun q : (ℝ × ℝ) × ℤ × ℤ => -2 * depth *
      (profile (q.1.1 - q.2.1 - u ![q.2.1, q.2.2] 0) * profile (q.1.2 - q.2.2 - u ![q.2.1, q.2.2] 1)) - l :=
    measurable_from_prod_countable_left fun n => Continuous.measurable (by dsimp only; /-> n : ℤ × ℤ  ⊢ Continuous fun x => -2 * depth * (profile (x.1 - ↑n.1 - (u ![n.1, n.2]).ofLp 0) * profile (x.2 - ↑n.2 - (u ![n.1, n.2]).ofLp 1)) - l -/ fun_prop)
  have k : Measurable fun p : ℝ × ℝ => (p, round p.1, round p.2) := measurable_id.prodMk ((m.comp measurable_fst).prodMk (m.comp measurable_snd))
  have := this.comp k
  --> this : Measurable ((fun q => …) ∘ fun p => (p, round p.1, round p.2))
  simp only [Function.comp_def] at this
  --> this : Measurable fun x => -2 * depth * (profile (x.1 - ↑(round x.1) - (u ![round x.1, round x.2]).ofLp 0) * profile (x.2 - ↑(round x.2) - (u ![round x.1, round x.2]).ofLp 1)) - l
  exact this

lemma sum_cells {f : Fn} (hf : Nice f) (a : ℝ) (n : ℕ) (h : ∀ x y, ¬(x ∈ Icc a (a + n) ∧ y ∈ Icc a (a + n)) → f x y = 0) :
    ∫ p : ℝ × ℝ, f p.1 p.2 = ∑ j ∈ Finset.range n, ∑ i ∈ Finset.range n, box f (a + i) (a + j) := by
  have an : a ≤ a + n := by simp
  have row : ∀ b (n : ℕ), ∑ i ∈ Finset.range n, box f (a + i) b = strip f a (a + n) b := fun b n => by
    --> h : ∀ (x y : ℝ), ¬(x ∈ Icc a (a + ↑n✝) ∧ y ∈ Icc a (a + ↑n✝)) → f x y = 0;  an : a ≤ a + ↑n✝;  b : ℝ
    --> ⊢ ∑ i ∈ Finset.range n, box f (a + ↑i) b = strip f a (a + ↑n) b
    induction n with
    --> h : ∀ (x y : ℝ), ¬(x ∈ Icc a (a + ↑n) ∧ y ∈ Icc a (a + ↑n)) → f x y = 0;  an : a ≤ a + ↑n
    --> ⊢ ∑ i ∈ Finset.range 0, box f (a + ↑i) b = strip f a (a + ↑0) b
    | zero => simp [strip]
    --> ih : ∑ i ∈ Finset.range n, box f (a + ↑i) b = strip f a (a + ↑n) b
    --> ⊢ ∑ i ∈ Finset.range (n + 1), box f (a + ↑i) b = strip f a (a + ↑(n + 1)) b
    | succ n ih => rw [Finset.sum_range_succ, ih, box, strip_add hf, Nat.cast_succ, add_assoc]
  have col := intervalIntegral.sum_integral_adjacent_intervals (a := fun j : ℕ => a + j) (n := n) fun k _ => hf.iy a (a + n) _ _
  --> col : ∑ k ∈ Finset.range n, ∫ (x : ℝ) in a + ↑k..a + ↑(k + 1), ∫ (x_1 : ℝ) in a..a + ↑n, f x_1 x = ∫ (x : ℝ) in a + ↑0..a + ↑n, ∫ (x_1 : ℝ) in a..a + ↑n, f x_1 x
  simp only [Nat.cast_succ, ← add_assoc, Nat.cast_zero, add_zero] at col
  --> col : ∑ x ∈ Finset.range n, ∫ (x : ℝ) in a + ↑x..a + ↑x + 1, ∫ (x_1 : ℝ) in a..a + ↑n, f x_1 x = ∫ (x : ℝ) (x_1 : ℝ) in a..a + ↑n, f x_1 x
  simp only [row, strip, col]
  --> ⊢ ∫ (p : ℝ × ℝ), f p.1 p.2 = ∫ (y : ℝ) (x : ℝ) in a..a + ↑n, f x y
  simp only [intervalIntegral.integral_of_le an]
  --> ⊢ ∫ (p : ℝ × ℝ), f p.1 p.2 = ∫ (y : ℝ) in Ioc a (a + ↑n), ∫ (x : ℝ) in Ioc a (a + ↑n), f x y ∂volume ∂volume
  refine Eq.trans ?_ (integral_prod_symm _ (hf.prod a (a + n) a (a + n)))
  --> ⊢ ∫ (p : ℝ × ℝ), f p.1 p.2 = ∫ (z : ℝ × ℝ), Function.uncurry f z ∂(volume.restrict (Ioc a (a + ↑n))).prod (volume.restrict (Ioc a (a + ↑n)))
  rw [Measure.restrict_congr_set Ioc_ae_eq_Icc, Measure.prod_restrict]
  --> ⊢ ∫ (p : ℝ × ℝ), f p.1 p.2 = ∫ (z : ℝ × ℝ) in Icc a (a + ↑n) ×ˢ Icc a (a + ↑n), Function.uncurry f z ∂volume.prod volume
  exact (setIntegral_eq_integral_of_forall_compl_eq_zero fun p hp => h _ _ hp).symm

lemma vanish {ψ : Fn} {a b x y : ℝ} (h : ∀ x y, ¬(x ∈ Icc a b ∧ y ∈ Icc a b) → ψ x y = 0) (k : ¬(x ∈ Icc a b ∧ y ∈ Icc a b)) :
    dx ψ x y = 0 := by
  have : (fun t => ψ t y) =ᶠ[𝓝 x] fun _ => 0 := by
    by_cases hy : y ∈ Icc a b
    --> hy : y ∈ Icc a b
    · filter_upwards [isClosed_Icc.compl_mem_nhds (fun hx => k ⟨hx, hy⟩)] with t ht using h _ _ fun c => ht c.1
    --> hy : y ∉ Icc a b
    · exact .of_forall fun t => h _ _ fun c => hy c.2
  --> this : (fun t => ψ t y) =ᶠ[𝓝 x] fun x => 0
  simp [dx, this.deriv_eq]

lemma vanish' {ψ : Fn} {a b x y : ℝ} (h : ∀ x y, ¬(x ∈ Icc a b ∧ y ∈ Icc a b) → ψ x y = 0) (k : ¬(x ∈ Icc a b ∧ y ∈ Icc a b)) :
    dy ψ x y = 0 := vanish (ψ := fun x y => ψ y x) (fun x y k => h y x (k ∘ And.symm)) (k ∘ And.symm)

lemma dens_vanish {ψ : Fn} {a b : ℝ} (V : Fn) (h : ∀ x y, ¬(x ∈ Icc a b ∧ y ∈ Icc a b) → ψ x y = 0) (x y : ℝ)
    (k : ¬(x ∈ Icc a b ∧ y ∈ Icc a b)) : dens V ψ x y = 0 := by
  simp [dens, vanish h k, vanish' h k, h x y k]

def plane : Space ≃L[ℝ] ℝ × ℝ := (EuclideanSpace.equiv (Fin 2) ℝ).trans (ContinuousLinearEquiv.finTwoArrow ℝ ℝ)

lemma plane_symm (p : ℝ × ℝ) : plane.symm p = pt p.1 p.2 := rfl

lemma integral_space (f : Space → ℝ) : ∫ x, f x = ∫ p : ℝ × ℝ, f (pt p.1 p.2) := by
  rw [← (EuclideanSpace.volume_preserving_symm_measurableEquiv_toLp (Fin 2)).symm.integral_comp',
    ← (volume_preserving_finTwoArrow ℝ).symm.integral_comp']
  --> ⊢ ∫ (x : ℝ × ℝ), f ((MeasurableEquiv.toLp 2 (Fin 2 → ℝ)).symm.symm (MeasurableEquiv.finTwoArrow.symm x)) = ∫ (p : ℝ × ℝ), f (pt p.1 p.2)
  rfl

lemma smooth_facts {ψ : Space → ℝ} (h : ContDiff ℝ (⊤ : ℕ∞) ψ) (c : HasCompactSupport ψ) :
    (∃ K, Lip K fun x y => ψ (pt x y)) ∧ ∃ n : ℕ, ∀ x y, ¬(x ∈ Icc (-n - 1 / 2 : ℝ) (-n - 1 / 2 + (2 * n + 1 : ℕ)) ∧
      y ∈ Icc (-n - 1 / 2 : ℝ) (-n - 1 / 2 + (2 * n + 1 : ℕ))) → ψ (pt x y) = 0 := by
  have c' : HasCompactSupport (ψ ∘ plane.symm) := c.comp_homeomorph plane.symm.toHomeomorph
  obtain ⟨K, hK⟩ := (h.comp plane.symm.contDiff).lipschitzWith_of_hasCompactSupport c' (by simp)
  --> K : NNReal;  hK : LipschitzWith K (ψ ∘ ⇑plane.symm)
  obtain ⟨R, -, hR⟩ := c'.exists_pos_le_norm
  --> R : ℝ;  hR : ∀ (x : ℝ × ℝ), R ≤ ‖x‖ → (ψ ∘ ⇑plane.symm) x = 0
  obtain ⟨n, hn⟩ := exists_nat_ge R
  --> n : ℕ;  hn : R ≤ ↑n
  refine ⟨⟨K, lip_of_joint hK⟩, n, fun x y k => hR (x, y) ?_⟩
  --> x y : ℝ
  --> k : ¬(x ∈ Icc (-↑n - 1 / 2) (-↑n - 1 / 2 + ↑(2 * n + 1)) ∧ y ∈ Icc (-↑n - 1 / 2) (-↑n - 1 / 2 + ↑(2 * n + 1)))
  --> ⊢ R ≤ ‖(x, y)‖
  simp only [mem_Icc, Prod.norm_def, Real.norm_eq_abs] at k ⊢
  --> k : ¬((-↑n - 1 / 2 ≤ x ∧ x ≤ -↑n - 1 / 2 + ↑(2 * n + 1)) ∧ -↑n - 1 / 2 ≤ y ∧ y ≤ -↑n - 1 / 2 + ↑(2 * n + 1))
  --> ⊢ R ≤ max |x| |y|
  push_cast at k
  --> k : ¬((-↑n - 1 / 2 ≤ x ∧ x ≤ -↑n - 1 / 2 + (2 * ↑n + 1)) ∧ -↑n - 1 / 2 ≤ y ∧ y ≤ -↑n - 1 / 2 + (2 * ↑n + 1))
  grind

lemma Nice.integrable {f : Fn} (hf : Nice f) {a b : ℝ} (h : ∀ x y, ¬(x ∈ Icc a b ∧ y ∈ Icc a b) → f x y = 0) :
    Integrable fun p : ℝ × ℝ => f p.1 p.2 :=
  (hf.on ((Metric.isBounded_Icc a b).prod (Metric.isBounded_Icc a b))).integrable_of_forall_notMem_eq_zero fun _ hp => h _ _ hp

lemma energy_iff {u b} (hV : Nice (whole u (2 * b))) {ψ : Space → ℝ} (h : ContDiff ℝ (⊤ : ℕ∞) ψ) (c : HasCompactSupport ψ) :
    b * ∫ x, ψ x ^ 2 ≤ ∫ x, (gradSq ψ x / 2 + potential u x * ψ x ^ 2) ↔
      0 ≤ ∫ p : ℝ × ℝ, dens (whole u (2 * b)) (fun x y => ψ (pt x y)) p.1 p.2 := by
  obtain ⟨⟨K, hK⟩, n, hn⟩ := smooth_facts h c
  --> K : NNReal;  hK : Lip K fun x y => ψ (pt x y);  n : ℕ
  --> hn : ∀ (x y : ℝ), ¬(x ∈ Icc (-↑n - 1 / 2) (-↑n - 1 / 2 + ↑(2 * n + 1)) ∧ y ∈ Icc (-↑n - 1 / 2) (-↑n - 1 / 2 + ↑(2 * n + 1))) → ψ (pt x y) = 0
  have d := h.differentiable (by simp)
  --> d : Differentiable ℝ ψ
  have e : ∀ x y, gradSq ψ (pt x y) / 2 + potential u (pt x y) * ψ (pt x y) ^ 2 =
      dens (whole u (2 * b)) (fun x y => ψ (pt x y)) x y / 2 + b * ψ (pt x y) ^ 2 := fun x y => by
    --> x y : ℝ
    --> ⊢ gradSq ψ (pt x y) / 2 + potential u (pt x y) * ψ (pt x y) ^ 2 = dens (whole u (2 * b)) (fun x y => ψ (pt x y)) x y / 2 + b * ψ (pt x y) ^ 2
    have d1 : deriv (fun t => ψ (pt t y)) x = fderiv ℝ ψ (pt x y) (plane.symm (1, 0)) :=
      ((d _).hasFDerivAt.comp_hasDerivAt x (plane.symm.hasFDerivAt.comp_hasDerivAt x ((hasDerivAt_id x).prodMk (hasDerivAt_const x y)))).deriv
    have d2 : deriv (fun t => ψ (pt x t)) y = fderiv ℝ ψ (pt x y) (plane.symm (0, 1)) :=
      ((d _).hasFDerivAt.comp_hasDerivAt y (plane.symm.hasFDerivAt.comp_hasDerivAt y ((hasDerivAt_const y x).prodMk (hasDerivAt_id y)))).deriv
    have e1 : plane.symm (1, 0) = EuclideanSpace.single 0 1 := by ext k; /-> k : Fin 2  ⊢ (plane.symm (1, 0)).ofLp k = (EuclideanSpace.single 0 1).ofLp k -/ fin_cases k <;> simp [plane_symm, pt]
    have e2 : plane.symm (0, 1) = EuclideanSpace.single 1 1 := by ext k; /-> k : Fin 2  ⊢ (plane.symm (0, 1)).ofLp k = (EuclideanSpace.single 1 1).ofLp k -/ fin_cases k <;> simp [plane_symm, pt]
    simp only [dens, dx, dy, d1, d2, e1, e2, gradSq, Fin.sum_univ_two, whole]; /-> ⊢ ((fderiv ℝ ψ (pt x y)) (EuclideanSpace.single 0 1) ^ 2 + (fderiv ℝ ψ (pt x y)) (EuclideanSpace.single 1 1) ^ 2) / 2 + … = ((fderiv ℝ ψ (pt x y)) (EuclideanSpace.single 0 1) ^ 2 + (fderiv ℝ ψ (pt x y)) (EuclideanSpace.single 1 1) ^ 2 + (2 * potential u (pt x y) - 2 * b) * ψ (pt x y) ^ 2) / 2 + b * ψ (pt x y) ^ 2 -/ ring
  simp only [integral_space, e]
  --> ⊢ b * ∫ (p : ℝ × ℝ), ψ (pt p.1 p.2) ^ 2 ≤ ∫ (p : ℝ × ℝ), … / 2 + b * ψ (pt p.1 p.2) ^ 2 ↔ 0 ≤ ∫ (p : ℝ × ℝ), dens (whole u (2 * b)) (fun x y => ψ (pt x y)) p.1 p.2
  rw [integral_add (((hK.dens hV).integrable (dens_vanish _ hn)).div_const 2)
    ((hK.nice.sq.integrable fun x y k => pow_eq_zero_iff two_ne_zero |>.2 (hn x y k)).const_mul b), integral_div, integral_const_mul]
  --> ⊢ … ≤ (∫ (a : ℝ × ℝ), dens (whole u (2 * b)) (fun x y => ψ (pt x y)) a.1 a.2) / 2 + b * ∫ (a : ℝ × ℝ), ψ (pt a.1 a.2) ^ 2 ↔ …
  constructor <;> intro <;> linarith

theorem claim_of_neu {ρ b : ℝ} (r0 : 0 < radius) (r1 : ρ + radius ≤ 1 / 2) (r2 : reach ≤ ρ) (h : Neu (corner ρ (2 * b)) 0 0) :
    Claim b := by
  intro u hu ψ hψ c
  --> u : (Fin 2 → ℤ) → Space;  hu : ∀ (n : Fin 2 → ℤ) (k : Fin 2), |(u n).ofLp k| ≤ reach;  ψ : Space → ℝ
  --> hψ : ContDiff ℝ (↑⊤) ψ;  c : HasCompactSupport ψ
  --> ⊢ b * ∫ (x : Space), ψ x ^ 2 ≤ ∫ (x : Space), gradSq ψ x / 2 + potential u x * ψ x ^ 2
  have r3 : reach + radius ≤ 1 / 2 := by linarith
  have hV := whole_nice r0 r3 hu (2 * b)
  --> hV : Nice (whole u (2 * b))
  obtain ⟨⟨K, hK⟩, n, hn⟩ := smooth_facts hψ c
  --> K : NNReal;  hK : Lip K fun x y => ψ (pt x y);  n : ℕ
  --> hn : ∀ (x y : ℝ), ¬(x ∈ Icc (-↑n - 1 / 2) (-↑n - 1 / 2 + ↑(2 * n + 1)) ∧ y ∈ Icc (-↑n - 1 / 2) (-↑n - 1 / 2 + ↑(2 * n + 1))) → ψ (pt x y) = 0
  rw [energy_iff hV hψ c, sum_cells (hK.dens hV) _ _ (dens_vanish _ hn)]
  --> ⊢ 0 ≤ ∑ j ∈ Finset.range (2 * n + 1), ∑ i ∈ Finset.range (2 * n + 1), box (dens (whole u (2 * b)) fun x y => ψ (pt x y)) (-↑n - 1 / 2 + ↑i) (-↑n - 1 / 2 + ↑j)
  generalize (fun x y => ψ (pt x y)) = φ at hK
  --> φ : ℝ → ℝ → ℝ;  hK : Lip K φ
  --> ⊢ 0 ≤ ∑ j ∈ Finset.range (2 * n + 1), ∑ i ∈ Finset.range (2 * n + 1), box (dens (whole u (2 * b)) φ) (-↑n - 1 / 2 + ↑i) (-↑n - 1 / 2 + ↑j)
  have key : ∀ i j : ℤ, 0 ≤ box (dens (whole u (2 * b)) φ) (i - 1 / 2) (j - 1 / 2) := fun i j => by
    --> i j : ℤ  ⊢ 0 ≤ box (dens (whole u (2 * b)) φ) (↑i - 1 / 2) (↑j - 1 / 2)
    obtain ⟨s, hs⟩ : ∃ s : ℝ, s = i - 1 / 2 + (ρ + u ![i, j] 0) := ⟨_, rfl⟩
    obtain ⟨t, ht⟩ : ∃ t : ℝ, t = j - 1 / 2 + (ρ + u ![i, j] 1) := ⟨_, rfl⟩
    refine (h.anywhere r0 r1 ((hu ![i, j] 0).trans r2) ((hu ![i, j] 1).trans r2) K _
      (hK.comp (f := (· + s)) (g := (· + t)) (lip_one (by grind)) (lip_one (by grind)))).trans_eq ?_
    --> ⊢ box (dens (corner ρ (2 * b)) fun x y => φ (x + s) (y + t)) (-(ρ + (u ![i, j]).ofLp 0)) (-(ρ + (u ![i, j]).ofLp 1)) = …
    trans box (fun x y => dens (whole u (2 * b)) φ (x + s) (y + t)) (-(ρ + u ![i, j] 0)) (-(ρ + u ![i, j] 1))
    --> ⊢ … = box (fun x y => dens (whole u (2 * b)) φ (x + s) (y + t)) (-(ρ + (u ![i, j]).ofLp 0)) (-(ρ + (u ![i, j]).ofLp 1))
    · refine strip_congr (by linarith) fun x hx y hy => ?_
      --> x : ℝ;  hx : x ∈ Ioo (-(ρ + (u ![i, j]).ofLp 0)) (-(ρ + (u ![i, j]).ofLp 0) + 1);  y : ℝ
      --> hy : y ∈ Ioo (-(ρ + (u ![i, j]).ofLp 1)) (-(ρ + (u ![i, j]).ofLp 1) + 1)
      --> ⊢ dens (corner ρ (2 * b)) (fun x y => φ (x + s) (y + t)) x y = dens (whole u (2 * b)) φ (x + s) (y + t)
      simp only [dens, dx, dy, deriv_comp_add_const (fun x => φ x (y + t)), deriv_comp_add_const (fun y => φ (x + s) y)]
      --> ⊢ deriv (fun x => φ x (y + t)) (x + s) ^ 2 + deriv (fun y => φ (x + s) y) (y + t) ^ 2 + corner ρ (2 * b) x y * φ (x + s) (y + t) ^ 2 = deriv (fun x => φ x (y + t)) (x + s) ^ 2 + deriv (fun y => φ (x + s) y) (y + t) ^ 2 + whole u (2 * b) (x + s) (y + t) * φ (x + s) (y + t) ^ 2
      rw [whole_eq r0 r3 hu _ i j (abs_le.2 ⟨by linarith [hx.1], by linarith [hx.2]⟩) (abs_le.2 ⟨by linarith [hy.1], by linarith [hy.2]⟩), corner]
      --> ⊢ … + (-2 * depth * (profile (x - (1 / 2 - ρ)) * profile (y - (1 / 2 - ρ))) - 2 * b) * φ (x + s) (y + t) ^ 2 = … + (-2 * depth * (profile (x + s - ↑i - (u ![i, j]).ofLp 0) * profile (y + t - ↑j - (u ![i, j]).ofLp 1)) - 2 * b) * φ (x + s) (y + t) ^ 2
      congr 6 <;> linarith
    --> ⊢ box (fun x y => dens (whole u (2 * b)) φ (x + s) (y + t)) (-(ρ + (u ![i, j]).ofLp 0)) (-(ρ + (u ![i, j]).ofLp 1)) = …
    · generalize dens (whole u (2 * b)) φ = f
      --> f : Fn
      --> ⊢ box (fun x y => f (x + s) (y + t)) (-(ρ + (u ![i, j]).ofLp 0)) (-(ρ + (u ![i, j]).ofLp 1)) = box f (↑i - 1 / 2) (↑j - 1 / 2)
      simp only [box, strip, fun y => @intervalIntegral.integral_comp_add_right ℝ _ _ (-(ρ + u ![i, j] 0)) (-(ρ + u ![i, j] 0) + 1) (fun x => f x y) s]
      --> ⊢ ∫ (y : ℝ) in -(ρ + (u ![i, j]).ofLp 1)..-(ρ + (u ![i, j]).ofLp 1) + 1, ∫ (x : ℝ) in -(ρ + (u ![i, j]).ofLp 0) + s..-(ρ + (u ![i, j]).ofLp 0) + 1 + s, f x (y + t) = ∫ (y : ℝ) in ↑j - 1 / 2..↑j - 1 / 2 + 1, ∫ (x : ℝ) in ↑i - 1 / 2..↑i - 1 / 2 + 1, f x y
      rw [intervalIntegral.integral_comp_add_right (fun y => ∫ x in _.._, f x y)]
      --> ⊢ ∫ (x : ℝ) in -(ρ + (u ![i, j]).ofLp 1) + t..-(ρ + (u ![i, j]).ofLp 1) + 1 + t, ∫ (x_1 : ℝ) in -(ρ + (u ![i, j]).ofLp 0) + s..-(ρ + (u ![i, j]).ofLp 0) + 1 + s, f x_1 x = …
      congr 1
      --> ⊢ (fun x => …) = fun y => …
      · ext y; /-> y : ℝ  ⊢ ∫ (x : ℝ) in -(ρ + (u ![i, j]).ofLp 0) + s..-(ρ + (u ![i, j]).ofLp 0) + 1 + s, f x y = … -/ congr 1 <;> linarith
      --> ⊢ -(ρ + (u ![i, j]).ofLp 1) + t = ↑j - 1 / 2
      all_goals linarith
  refine Finset.sum_nonneg fun j _ => Finset.sum_nonneg fun i _ => ?_
  --> j : ℕ;  x✝¹ : j ∈ Finset.range (2 * n + 1);  i : ℕ;  x✝ : i ∈ Finset.range (2 * n + 1)
  --> ⊢ 0 ≤ box (dens (whole u (2 * b)) φ) (-↑n - 1 / 2 + ↑i) (-↑n - 1 / 2 + ↑j)
  refine (key (i - n) (j - n)).trans_eq ?_
  --> ⊢ box (dens (whole u (2 * b)) φ) (↑(↑i - ↑n) - 1 / 2) (↑(↑j - ↑n) - 1 / 2) = …
  congr 1 <;> push_cast <;> ring

end RDM
end

/-! ## Conversely, reflecting a state of the corner cell gives states of the crystal -/
noncomputable section
namespace RDM
open MeasureTheory Set Filter Topology Convolution

def bump (n : ℕ) : ContDiffBump (0 : ℝ × ℝ) := ⟨1 / (n + 1) / 2, 1 / (n + 1), by positivity, half_lt_self (by positivity)⟩

def moll (n : ℕ) (g : Fn) : ℝ × ℝ → ℝ :=
  (bump n).normed volume ⋆[ContinuousLinearMap.lsmul ℝ ℝ, volume] fun p => g p.1 p.2

instance : (volume : Measure (ℝ × ℝ)).IsAddHaarMeasure := Measure.prod.instIsAddHaarMeasure _ _

lemma moll_facts {g : Fn} (hg : Nice g) {a b : ℝ} (h : ∀ x y, ¬(x ∈ Icc a b ∧ y ∈ Icc a b) → g x y = 0) :
    (∀ n, ContDiff ℝ (⊤ : ℕ∞) (moll n g)) ∧ (∃ C, ∀ n p, |moll n g p| ≤ C) ∧
    (∀ n p, p ∉ Metric.closedBall 0 (|a| + |b| + 1) → moll n g p = 0) ∧
    ∀ᵐ p : ℝ × ℝ, Tendsto (fun n => moll n g p) atTop (𝓝 (g p.1 p.2)) := by
  have li := (hg.integrable h).locallyIntegrable
  --> li : LocallyIntegrable (fun p => g p.1 p.2) volume
  refine ⟨fun n => (bump n).hasCompactSupport_normed.contDiff_convolution_left _ (bump n).contDiff_normed li, ?_, ?_, ?_⟩
  --> ⊢ ∃ C, ∀ (n : ℕ) (p : ℝ × ℝ), |moll n g p| ≤ C
  · obtain ⟨C, hC⟩ := hg.2 (|a| + |b|)
    --> C : ℝ;  hC : ∀ (x y : ℝ), |x| ≤ |a| + |b| → |y| ≤ |a| + |b| → |g x y| ≤ C
    have k : ∀ x y, |g x y| ≤ |C| := fun x y => by
      --> x y : ℝ  ⊢ |g x y| ≤ |C|
      by_cases c : x ∈ Icc a b ∧ y ∈ Icc a b
      --> c : x ∈ Icc a b ∧ y ∈ Icc a b
      · exact (hC x y (by grind) (by grind)).trans (le_abs_self _)
      --> c : ¬(x ∈ Icc a b ∧ y ∈ Icc a b)
      · simp [h x y c]
    refine ⟨|C| + |C| + |C|, fun n p => ?_⟩
    --> n : ℕ;  p : ℝ × ℝ  ⊢ |moll n g p| ≤ |C| + |C| + |C|
    have : |moll n g p - g p.1 p.2| ≤ |C| + |C| := (bump n).dist_normed_convolution_le hg.1.aestronglyMeasurable
      fun q _ => (abs_sub _ _).trans (add_le_add (k _ _) (k _ _))
    linarith [k p.1 p.2, abs_sub_abs_le_abs_sub (moll n g p) (g p.1 p.2)]
  --> ⊢ ∀ (n : ℕ), ∀ p ∉ Metric.closedBall 0 (|a| + |b| + 1), moll n g p = 0
  · intro n p hp
    --> n : ℕ;  p : ℝ × ℝ;  hp : p ∉ Metric.closedBall 0 (|a| + |b| + 1)
    have k : ∀ q ∈ Metric.ball p (bump n).rOut, g q.1 q.2 = 0 := fun q hq => h _ _ fun c => hp (by
      --> q : ℝ × ℝ;  hq : q ∈ Metric.ball p (bump n).rOut;  c : q.1 ∈ Icc a b ∧ q.2 ∈ Icc a b
      --> ⊢ p ∈ Metric.closedBall 0 (|a| + |b| + 1)
      have h1 : ‖q‖ ≤ |a| + |b| := norm_prod_le_iff.2 (by simp only [Real.norm_eq_abs, mem_Icc] at c ⊢; clear hp hq; /-> c : (a ≤ q.1 ∧ q.1 ≤ b) ∧ a ≤ q.2 ∧ q.2 ≤ b  ⊢ |q.1| ≤ |a| + |b| ∧ |q.2| ≤ |a| + |b| -/ grind)
      have h2 : (bump n).rOut ≤ 1 := div_le_one_of_le₀ (by simp) (by positivity)
      rw [mem_ball_iff_norm'] at hq
      --> hq : ‖p - q‖ < (bump n).rOut
      rw [mem_closedBall_zero_iff]
      --> ⊢ ‖p‖ ≤ |a| + |b| + 1
      linarith [norm_sub_norm_le p q])
    have k0 := k p (Metric.mem_ball_self (bump n).rOut_pos)
    --> k0 : g p.1 p.2 = 0
    exact ((bump n).normed_convolution_eq_right fun q hq => (k q hq).trans k0.symm).trans k0
  --> ⊢ ∀ᵐ (p : ℝ × ℝ), Tendsto (fun n => moll n g p) atTop (𝓝 (g p.1 p.2))
  · exact ContDiffBump.ae_convolution_tendsto_right_of_locallyIntegrable (φ := bump) (K := 2)
      tendsto_one_div_add_atTop_nhds_zero_nat (.of_forall fun n => le_of_eq (by simp only [bump]; ring)) li

lemma moll_deriv {K ψ} (hψ : Lip K ψ) {g : Fn} (hg : Nice g) (v : ℝ × ℝ) (n : ℕ) (c : ℝ → ℝ × ℝ) (hc : ∀ s, HasDerivAt c v s)
    (lc : LipschitzWith 1 c) (h : ∀ p L, HasFDerivAt (fun p : ℝ × ℝ => ψ p.1 p.2) (L : ℝ × ℝ →L[ℝ] ℝ) p → g p.1 p.2 = L v) (s : ℝ) :
    deriv (fun s => moll n ψ (c s)) s = moll n g (c s) := by
  have cb := (bump n).continuous_normed (μ := volume)
  --> cb : Continuous ((bump n).normed volume)
  have cF : ∀ s, Continuous fun t : ℝ × ℝ => (bump n).normed volume t * ψ (c s - t).1 (c s - t).2 := fun s =>
    cb.mul (hψ.joint.continuous.comp (continuous_const.sub continuous_id))
  refine (hasDerivAt_integral_of_dominated_loc_of_lip (μ := volume) (x₀ := s)
    (F := fun s t => (bump n).normed volume t * ψ (c s - t).1 (c s - t).2)
    (F' := fun t => (bump n).normed volume t * g (c s - t).1 (c s - t).2)
    (bound := fun t => (bump n).normed volume t * (K + K : NNReal)) univ_mem (.of_forall fun s => (cF s).aestronglyMeasurable)
    ((cF s).integrable_of_hasCompactSupport (bump n).hasCompactSupport_normed.mul_right)
    (cb.measurable.mul (hg.1.comp (measurable_const.sub measurable_id))).aestronglyMeasurable (.of_forall fun t => ?_)
    ((bump n).integrable_normed.mul_const _) ?_).2.deriv
  --> t : ℝ × ℝ
  --> ⊢ LipschitzOnWith (Real.nnabs ((bump n).normed volume t * ↑(K + K))) (fun x => (bump n).normed volume t * ψ (c x - t).1 (c x - t).2) univ
  · refine LipschitzOnWith.of_dist_le_mul fun x _ y _ => ?_
    --> x : ℝ;  x✝¹ : x ∈ univ;  y : ℝ;  x✝ : y ∈ univ
    --> ⊢ dist ((bump n).normed volume t * ψ (c x - t).1 (c x - t).2) ((bump n).normed volume t * ψ (c y - t).1 (c y - t).2) ≤ ↑… * dist x y
    rw [Real.dist_eq, ← mul_sub, abs_mul, Real.coe_nnabs, abs_mul, NNReal.abs_eq, mul_assoc]
    --> ⊢ |(bump n).normed volume t| * |ψ (c x - t).1 (c x - t).2 - ψ (c y - t).1 (c y - t).2| ≤ |(bump n).normed volume t| * (↑(K + K) * dist x y)
    gcongr
    --> ⊢ |ψ (c x - t).1 (c x - t).2 - ψ (c y - t).1 (c y - t).2| ≤ ↑(K + K) * dist x y
    refine (hψ.joint.dist_le_mul (c x - t) (c y - t)).trans ?_
    --> ⊢ ↑(K + K) * dist (c x - t) (c y - t) ≤ ↑(K + K) * dist x y
    gcongr
    --> ⊢ dist (c x - t) (c y - t) ≤ dist x y
    simpa using lc.dist_le_mul x y
  --> ⊢ ∀ᵐ (a : ℝ × ℝ), HasDerivAt (fun x => (bump n).normed volume a * ψ (c x - a).1 (c x - a).2) ((bump n).normed volume a * g (c s - a).1 (c s - a).2) s
  · filter_upwards [(quasiMeasurePreserving_sub_left volume (c s)).ae (hψ.joint.ae_differentiableAt (μ := volume))] with t ht
    --> t : ℝ × ℝ;  ht : DifferentiableAt ℝ (fun p => ψ p.1 p.2) (c s - t)
    --> ⊢ HasDerivAt (fun x => (bump n).normed volume t * ψ (c x - t).1 (c x - t).2) ((bump n).normed volume t * g (c s - t).1 (c s - t).2) s
    rw [h _ _ ht.hasFDerivAt]
    --> ⊢ HasDerivAt … ((bump n).normed volume t * (fderiv ℝ (fun p => ψ p.1 p.2) (c s - t)) v) s
    exact (ht.hasFDerivAt.comp_hasDerivAt s ((hc s).sub_const t)).const_mul _

lemma lip_energy {u b} (hV : Nice (whole u (2 * b))) (hu : ∀ n k, |u n k| ≤ reach) (cl : Claim b) {K ψ} (hψ : Lip K ψ)
    {a a' : ℝ} (h : ∀ x y, ¬(x ∈ Icc a a' ∧ y ∈ Icc a a') → ψ x y = 0) : 0 ≤ ∫ p : ℝ × ℝ, dens (whole u (2 * b)) ψ p.1 p.2 := by
  obtain ⟨s0, ⟨C0, b0⟩, z0, t0⟩ := moll_facts hψ.nice h
  --> s0 : ∀ (n : ℕ), ContDiff ℝ (↑⊤) (moll n ψ);  C0 : ℝ;  b0 : ∀ (n : ℕ) (p : ℝ × ℝ), |moll n ψ p| ≤ C0
  --> z0 : ∀ (n : ℕ), ∀ p ∉ Metric.closedBall 0 (|a| + |a'| + 1), moll n ψ p = 0
  --> t0 : ∀ᵐ (p : ℝ × ℝ), Tendsto (fun n => moll n ψ p) atTop (𝓝 (ψ p.1 p.2))
  obtain ⟨s1, ⟨C1, b1⟩, z1, t1⟩ := moll_facts hψ.nice_dx fun _ _ => vanish h
  --> s1 : ∀ (n : ℕ), ContDiff ℝ (↑⊤) (moll n (dx ψ));  C1 : ℝ
  --> b1 : ∀ (n : ℕ) (p : ℝ × ℝ), |moll n (dx ψ) p| ≤ C1
  --> z1 : ∀ (n : ℕ), ∀ p ∉ Metric.closedBall 0 (|a| + |a'| + 1), moll n (dx ψ) p = 0
  --> t1 : ∀ᵐ (p : ℝ × ℝ), Tendsto (fun n => moll n (dx ψ) p) atTop (𝓝 (dx ψ p.1 p.2))
  obtain ⟨s2, ⟨C2, b2⟩, z2, t2⟩ := moll_facts hψ.nice_dy fun _ _ => vanish' h
  --> s2 : ∀ (n : ℕ), ContDiff ℝ (↑⊤) (moll n (dy ψ));  C2 : ℝ
  --> b2 : ∀ (n : ℕ) (p : ℝ × ℝ), |moll n (dy ψ) p| ≤ C2
  --> z2 : ∀ (n : ℕ), ∀ p ∉ Metric.closedBall 0 (|a| + |a'| + 1), moll n (dy ψ) p = 0
  --> t2 : ∀ᵐ (p : ℝ × ℝ), Tendsto (fun n => moll n (dy ψ) p) atTop (𝓝 (dy ψ p.1 p.2))
  generalize |a| + |a'| + 1 = R at *
  --> R : ℝ;  z0 : ∀ (n : ℕ), ∀ p ∉ Metric.closedBall 0 R, moll n ψ p = 0
  --> z1 : ∀ (n : ℕ), ∀ p ∉ Metric.closedBall 0 R, moll n (dx ψ) p = 0
  --> z2 : ∀ (n : ℕ), ∀ p ∉ Metric.closedBall 0 R, moll n (dy ψ) p = 0
  obtain ⟨C, hC⟩ := hV.2 R
  --> C : ℝ;  hC : ∀ (x y : ℝ), |x| ≤ R → |y| ≤ R → |whole u (2 * b) x y| ≤ C
  refine ge_of_tendsto' (x := atTop) (tendsto_integral_of_dominated_convergence
    (F := fun n p => moll n (dx ψ) p ^ 2 + moll n (dy ψ) p ^ 2 + whole u (2 * b) p.1 p.2 * moll n ψ p ^ 2)
    ((Metric.closedBall 0 R).indicator fun _ => C1 ^ 2 + C2 ^ 2 + C * C0 ^ 2) (fun n => ?_) ?_ (fun n => .of_forall fun p => ?_) ?_) fun n => ?_
  --> n : ℕ
  --> ⊢ AEStronglyMeasurable (fun p => moll n (dx ψ) p ^ 2 + moll n (dy ψ) p ^ 2 + whole u (2 * b) p.1 p.2 * moll n ψ p ^ 2) volume
  · exact ((((s1 n).continuous.measurable.pow_const 2).add ((s2 n).continuous.measurable.pow_const 2)).add
      (hV.1.mul ((s0 n).continuous.measurable.pow_const 2))).aestronglyMeasurable
  --> ⊢ Integrable ((Metric.closedBall 0 R).indicator fun x => C1 ^ 2 + C2 ^ 2 + C * C0 ^ 2) volume
  · exact (integrableOn_const measure_closedBall_lt_top.ne).integrable_indicator measurableSet_closedBall
  --> n : ℕ;  p : ℝ × ℝ
  --> ⊢ ‖moll n (dx ψ) p ^ 2 + moll n (dy ψ) p ^ 2 + whole u (2 * b) p.1 p.2 * moll n ψ p ^ 2‖ ≤ (Metric.closedBall 0 R).indicator (fun x => C1 ^ 2 + C2 ^ 2 + C * C0 ^ 2) p
  · by_cases hp : p ∈ Metric.closedBall 0 R
    --> hp : p ∈ Metric.closedBall 0 R
    · rw [indicator_of_mem hp, Real.norm_eq_abs]
      --> ⊢ |…| ≤ C1 ^ 2 + C2 ^ 2 + C * C0 ^ 2
      rw [mem_closedBall_zero_iff, norm_prod_le_iff] at hp
      --> hp : ‖p.1‖ ≤ R ∧ ‖p.2‖ ≤ R
      have k := hC _ _ hp.1 hp.2
      --> k : |whole u (2 * b) p.1 p.2| ≤ C
      have := (abs_nonneg _).trans k
      --> this : 0 ≤ C
      grw [abs_add_le, abs_add_le, abs_mul, abs_pow, abs_pow, abs_pow, k, b0, b1, b2]
    --> hp : p ∉ Metric.closedBall 0 R
    · rw [indicator_of_notMem hp, z0 n p hp, z1 n p hp, z2 n p hp]; /-> ⊢ ‖0 ^ 2 + 0 ^ 2 + whole u (2 * b) p.1 p.2 * 0 ^ 2‖ ≤ 0 -/ simp
  --> ⊢ ∀ᵐ (a : ℝ × ℝ), Tendsto (fun n => moll n (dx ψ) a ^ 2 + moll n (dy ψ) a ^ 2 + whole u (2 * b) a.1 a.2 * moll n ψ a ^ 2) atTop (𝓝 (dens (whole u (2 * b)) ψ a.1 a.2))
  · filter_upwards [t0, t1, t2] with p p0 p1 p2
    --> p : ℝ × ℝ;  p0 : Tendsto (fun n => moll n ψ p) atTop (𝓝 (ψ p.1 p.2))
    --> p1 : Tendsto (fun n => moll n (dx ψ) p) atTop (𝓝 (dx ψ p.1 p.2))
    --> p2 : Tendsto (fun n => moll n (dy ψ) p) atTop (𝓝 (dy ψ p.1 p.2))
    --> ⊢ Tendsto (fun n => moll n (dx ψ) p ^ 2 + moll n (dy ψ) p ^ 2 + whole u (2 * b) p.1 p.2 * moll n ψ p ^ 2) atTop (𝓝 (dens (whole u (2 * b)) ψ p.1 p.2))
    exact ((p1.pow 2).add (p2.pow 2)).add ((p0.pow 2).const_mul _)
  --> n : ℕ
  --> ⊢ 0 ≤ ∫ (a : ℝ × ℝ), moll n (dx ψ) a ^ 2 + moll n (dy ψ) a ^ 2 + whole u (2 * b) a.1 a.2 * moll n ψ a ^ 2
  · have sm := (s0 n).comp plane.contDiff
    --> sm : ContDiff ℝ (↑⊤) (moll n ψ ∘ ⇑plane)
    have cs : HasCompactSupport (moll n ψ ∘ plane) :=
      (HasCompactSupport.intro (isCompact_closedBall _ _) (z0 n)).comp_homeomorph plane.toHomeomorph
    refine ((energy_iff hV sm cs).1 (cl u hu _ sm cs)).trans_eq ?_
    --> ⊢ ∫ (p : ℝ × ℝ), dens (whole u (2 * b)) (fun x y => (moll n ψ ∘ ⇑plane) (pt x y)) p.1 p.2 = …
    congr 1; ext ⟨x, y⟩
    --> x y : ℝ
    --> ⊢ dens (whole u (2 * b)) … (x, y).1 (x, y).2 = moll n (dx ψ) (x, y) ^ 2 + moll n (dy ψ) (x, y) ^ 2 + whole u (2 * b) (x, y).1 (x, y).2 * moll n ψ (x, y) ^ 2
    have cx : ∀ y s : ℝ, HasDerivAt (fun s => (s, y)) ((1 : ℝ), (0 : ℝ)) s := fun y s => (hasDerivAt_id s).prodMk (hasDerivAt_const s y)
    have cy : ∀ y s : ℝ, HasDerivAt (fun s => (y, s)) ((0 : ℝ), (1 : ℝ)) s := fun y s => (hasDerivAt_const s y).prodMk (hasDerivAt_id s)
    rw [← moll_deriv hψ hψ.nice_dx (1, 0) n _ (cx y) (LipschitzWith.prodMk_right y)
        (fun p L d => (d.comp_hasDerivAt (f := fun s => (s, p.2)) p.1 (cx p.2 p.1)).deriv) x,
      ← moll_deriv hψ hψ.nice_dy (0, 1) n _ (cy x) (LipschitzWith.prodMk_left x)
        (fun p L d => (d.comp_hasDerivAt (f := fun s => (p.1, s)) p.2 (cy p.1 p.2)).deriv) y]
    --> ⊢ … = deriv (fun s => moll n ψ (s, y)) x ^ 2 + deriv (fun s => moll n ψ (x, s)) y ^ 2 + …
    rfl

/-- The triangle wave that folds each cell onto `[0, 1]`. -/
def tri (x : ℝ) : ℝ := 2 * |(x + 1 / 2) / 2 - round ((x + 1 / 2) / 2)|

lemma tri_lip : LipschitzWith 1 tri := lip_one fun x y => by
  --> ⊢ tri x ≤ tri y + |x - y|
  have := round_le ((x + 1 / 2) / 2) (round ((y + 1 / 2) / 2))
  --> this : |(x + 1 / 2) / 2 - ↑(round ((x + 1 / 2) / 2))| ≤ |(x + 1 / 2) / 2 - ↑(round ((y + 1 / 2) / 2))|
  unfold tri
  --> ⊢ 2 * |(x + 1 / 2) / 2 - ↑(round ((x + 1 / 2) / 2))| ≤ 2 * |(y + 1 / 2) / 2 - ↑(round ((y + 1 / 2) / 2))| + |x - y|
  generalize ((round ((y + 1 / 2) / 2) : ℤ) : ℝ) = a at *
  --> a : ℝ;  this : |(x + 1 / 2) / 2 - ↑(round ((x + 1 / 2) / 2))| ≤ |(x + 1 / 2) / 2 - a|
  --> ⊢ 2 * |(x + 1 / 2) / 2 - ↑(round ((x + 1 / 2) / 2))| ≤ 2 * |(y + 1 / 2) / 2 - a| + |x - y|
  generalize ((round ((x + 1 / 2) / 2) : ℤ) : ℝ) = b at *
  --> b : ℝ;  this : |(x + 1 / 2) / 2 - b| ≤ |(x + 1 / 2) / 2 - a|
  --> ⊢ 2 * |(x + 1 / 2) / 2 - b| ≤ 2 * |(y + 1 / 2) / 2 - a| + |x - y|
  grind

def nudge (i : ℤ) : ℝ := if Even i then -reach else reach

lemma tri_cell (i : ℤ) : ∃ c d : ℝ, c ^ 2 = 1 ∧ (∀ x ∈ Ioo (i - 1 / 2 : ℝ) (i - 1 / 2 + 1), tri x = c * x + d) ∧
    (∀ x, profile (x - i - nudge i) = profile (c * x + d - (1 / 2 - reach))) ∧
    ∀ f : ℝ → ℝ, ∫ x in (i - 1 / 2 : ℝ)..i - 1 / 2 + 1, f (c * x + d) = ∫ x in (0 : ℝ)..0 + 1, f x := by
  have r : ∀ (x : ℝ) (k : ℤ), k - 1 / 2 < x → x < k + 1 / 2 → round x = k := fun x k a b => by
    --> x : ℝ;  k : ℤ;  a : ↑k - 1 / 2 < x;  b : x < ↑k + 1 / 2  ⊢ round x = k
    rw [round_eq, Int.floor_eq_iff]; /-> ⊢ ↑k ≤ x + 1 / 2 ∧ x + 1 / 2 < ↑k + 1 -/ constructor <;> linarith
  by_cases h : Even i
  --> h : Even i
  · simp only [nudge, if_pos h]
    --> ⊢ ∃ c d, c ^ 2 = 1 ∧ … ∧ (∀ (x : ℝ), profile (x - ↑i - -reach) = …) ∧ …
    obtain ⟨k, rfl⟩ := h
    --> k : ℤ
    --> ⊢ ∃ c d, c ^ 2 = 1 ∧ (∀ x ∈ Ioo (↑(k + k) - 1 / 2) (↑(k + k) - 1 / 2 + 1), tri x = c * x + d) ∧ (∀ (x : ℝ), profile (x - ↑(k + k) - -reach) = …) ∧ ∀ (f : ℝ → ℝ), ∫ (x : ℝ) in ↑(k + k) - 1 / 2..↑(k + k) - 1 / 2 + 1, f (c * x + d) = ∫ (x : ℝ) in 0..0 + 1, f x
    push_cast
    --> ⊢ ∃ c d, c ^ 2 = 1 ∧ (∀ x ∈ Ioo (↑k + ↑k - 1 / 2) (↑k + ↑k - 1 / 2 + 1), tri x = c * x + d) ∧ (∀ (x : ℝ), profile (x - (↑k + ↑k) - -reach) = …) ∧ ∀ (f : ℝ → ℝ), ∫ (x : ℝ) in ↑k + ↑k - 1 / 2..↑k + ↑k - 1 / 2 + 1, f (c * x + d) = ∫ (x : ℝ) in 0..0 + 1, f x
    refine ⟨1, 1 / 2 - 2 * k, by simp, fun x ⟨a, b⟩ => ?_, fun x => by congr 1; ring, fun f => ?_⟩
    --> x : ℝ;  x✝ : x ∈ Ioo (↑k + ↑k - 1 / 2) (↑k + ↑k - 1 / 2 + 1);  a : ↑k + ↑k - 1 / 2 < x
    --> b : x < ↑k + ↑k - 1 / 2 + 1  ⊢ tri x = 1 * x + (1 / 2 - 2 * ↑k)
    · rw [tri, r _ k (by linarith) (by linarith), abs_of_pos (by linarith)]; /-> ⊢ 2 * ((x + 1 / 2) / 2 - ↑k) = 1 * x + (1 / 2 - 2 * ↑k) -/ ring
    --> f : ℝ → ℝ
    --> ⊢ ∫ (x : ℝ) in ↑k + ↑k - 1 / 2..↑k + ↑k - 1 / 2 + 1, f (1 * x + (1 / 2 - 2 * ↑k)) = ∫ (x : ℝ) in 0..0 + 1, f x
    · simp only [one_mul, intervalIntegral.integral_comp_add_right]; /-> ⊢ ∫ (x : ℝ) in ↑k + ↑k - 1 / 2 + (1 / 2 - 2 * ↑k)..↑k + ↑k - 1 / 2 + 1 + (1 / 2 - 2 * ↑k), f x = ∫ (x : ℝ) in 0..0 + 1, f x -/ congr 1 <;> ring
  --> h : ¬Even i
  · simp only [nudge, if_neg h]
    --> ⊢ ∃ c d, c ^ 2 = 1 ∧ … ∧ (∀ (x : ℝ), profile (x - ↑i - reach) = …) ∧ …
    obtain ⟨k, rfl⟩ := Int.not_even_iff_odd.1 h
    --> k : ℤ;  h : ¬Even (2 * k + 1)
    --> ⊢ ∃ c d, c ^ 2 = 1 ∧ (∀ x ∈ Ioo (↑(2 * k + 1) - 1 / 2) (↑(2 * k + 1) - 1 / 2 + 1), tri x = c * x + d) ∧ (∀ (x : ℝ), profile (x - ↑(2 * k + 1) - reach) = …) ∧ ∀ (f : ℝ → ℝ), ∫ (x : ℝ) in ↑(2 * k + 1) - 1 / 2..↑(2 * k + 1) - 1 / 2 + 1, f (c * x + d) = ∫ (x : ℝ) in 0..0 + 1, f x
    push_cast
    --> ⊢ ∃ c d, c ^ 2 = 1 ∧ (∀ x ∈ Ioo (2 * ↑k + 1 - 1 / 2) (2 * ↑k + 1 - 1 / 2 + 1), tri x = c * x + d) ∧ (∀ (x : ℝ), profile (x - (2 * ↑k + 1) - reach) = …) ∧ ∀ (f : ℝ → ℝ), ∫ (x : ℝ) in 2 * ↑k + 1 - 1 / 2..2 * ↑k + 1 - 1 / 2 + 1, f (c * x + d) = ∫ (x : ℝ) in 0..0 + 1, f x
    refine ⟨-1, 2 * k + 3 / 2, by simp, fun x ⟨a, b⟩ => ?_, fun x => by rw [← profile_neg]; congr 1; ring, fun f => ?_⟩
    --> x : ℝ;  x✝ : x ∈ Ioo (2 * ↑k + 1 - 1 / 2) (2 * ↑k + 1 - 1 / 2 + 1);  a : 2 * ↑k + 1 - 1 / 2 < x
    --> b : x < 2 * ↑k + 1 - 1 / 2 + 1  ⊢ tri x = -1 * x + (2 * ↑k + 3 / 2)
    · rw [tri, r _ (k + 1) (by push_cast; linarith) (by push_cast; linarith), abs_of_neg (by push_cast; linarith)]; push_cast; /-> ⊢ 2 * -((x + 1 / 2) / 2 - (↑k + 1)) = -1 * x + (2 * ↑k + 3 / 2) -/ ring
    --> f : ℝ → ℝ
    --> ⊢ ∫ (x : ℝ) in 2 * ↑k + 1 - 1 / 2..2 * ↑k + 1 - 1 / 2 + 1, f (-1 * x + (2 * ↑k + 3 / 2)) = ∫ (x : ℝ) in 0..0 + 1, f x
    · simp only [neg_one_mul, neg_add_eq_sub, intervalIntegral.integral_comp_sub_left]; /-> ⊢ ∫ (x : ℝ) in 2 * ↑k + 3 / 2 - (2 * ↑k + 1 - 1 / 2 + 1)..2 * ↑k + 3 / 2 - (2 * ↑k + 1 - 1 / 2), f x = ∫ (x : ℝ) in 0..0 + 1, f x -/ congr 1 <;> ring

theorem cell_of_claim {b M : ℝ} (r0 : 0 < radius) (r1 : reach + radius ≤ 1 / 2) (r2 : 0 ≤ reach) (cl : Claim b) {K φ}
    (hφ : Lip K φ) (hM : ∀ x y, 0 ≤ φ x y ∧ φ x y ≤ M) (MK : M ≤ K) : 0 ≤ box (dens (corner reach (2 * b)) φ) 0 0 := by
  set u : (Fin 2 → ℤ) → Space := fun n => WithLp.toLp 2 fun k => nudge (n k)
  have hu : ∀ n k, |u n k| ≤ reach := fun n k => by simp only [u, nudge]; /-> n : Fin 2 → ℤ;  k : Fin 2  ⊢ |if Even (n k) then -reach else reach| ≤ reach -/ split_ifs <;> simp [abs_of_nonneg r2]
  have hV := whole_nice r0 r1 hu (2 * b)
  --> hV : Nice (whole u (2 * b))
  have M0 : 0 ≤ M := (hM 0 0).1.trans (hM 0 0).2
  set Q := box (dens (corner reach (2 * b)) φ) 0 0
  --> ⊢ 0 ≤ Q
  set C : ℝ := K ^ 2 + K ^ 2 + (|-2 * depth| + |2 * b|) * M ^ 2
  have C0 : 0 ≤ C := by positivity
  suffices key : ∀ N : ℕ, 0 ≤ N * N * Q + (4 * N + 4) * C by
    --> key : ∀ (N : ℕ), 0 ≤ ↑N * ↑N * Q + (4 * ↑N + 4) * C
    by_contra! q
    --> q : Q < 0  ⊢ False
    obtain ⟨N, hN⟩ := exists_nat_gt (max 1 (8 * C / -Q))
    --> N : ℕ;  hN : max 1 (8 * C / -Q) < ↑N
    rw [max_lt_iff, div_lt_iff₀ (by linarith)] at hN
    --> hN : 1 < ↑N ∧ 8 * C < ↑N * -Q
    nlinarith [key N, hN.1, hN.2]
  intro N
  --> N : ℕ
  set w : ℝ → ℝ := fun x => K * max 0 (min (x + 1 / 2) (N + 3 / 2 - x))
  have lw : LipschitzWith K w := LipschitzWith.of_le_add_mul K fun x y => by
    --> x y : ℝ  ⊢ w x ≤ w y + ↑K * dist x y
    simp only [w, ← mul_add, Real.dist_eq]; gcongr; /-> ⊢ max 0 (min (x + 1 / 2) (↑N + 3 / 2 - x)) ≤ max 0 (min (y + 1 / 2) (↑N + 3 / 2 - y)) + |x - y| -/ grind
  have w0 : ∀ x, 0 ≤ w x := fun x => by positivity
  set ψ : Fn := fun x y => min (φ (tri x) (tri y)) (min (w x) (w y))
  have l := hφ.comp tri_lip tri_lip
  --> l : Lip K fun x y => φ (tri x) (tri y)
  have hψ : Lip K ψ := ⟨fun y => max_self K ▸ (l.1 y).min (lw.min_const _), fun x => max_self K ▸ (l.2 x).min (lw.const_min _)⟩
  have ψ0 : ∀ x y, 0 ≤ ψ x y := fun x y => le_min (hM _ _).1 (le_min (w0 _) (w0 _))
  have z : ∀ x y, ¬(x ∈ Icc (-1 / 2 : ℝ) (-1 / 2 + (N + 1 + 1 : ℕ)) ∧ y ∈ Icc (-1 / 2 : ℝ) (-1 / 2 + (N + 1 + 1 : ℕ))) → ψ x y = 0 := by
    have : ∀ x ∉ Icc (-1 / 2 : ℝ) (-1 / 2 + (N + 1 + 1 : ℕ)), w x ≤ 0 := fun x hx => by
      --> x : ℝ;  hx : x ∉ Icc (-1 / 2) (-1 / 2 + ↑(N + 1 + 1))  ⊢ w x ≤ 0
      push_cast at hx
      --> hx : x ∉ Icc (-1 / 2) (-1 / 2 + (↑N + 1 + 1))
      simp only [w]; /-> ⊢ ↑K * max 0 (min (x + 1 / 2) (↑N + 3 / 2 - x)) ≤ 0 -/ rw [max_eq_left (by grind), mul_zero]
    exact fun x y k => le_antisymm (min_le_of_right_le (min_le_iff.2 ((not_and_or.1 k).imp (this x) (this y)))) (ψ0 x y)
  have tot := lip_energy hV hu cl hψ z
  --> tot : 0 ≤ ∫ (p : ℝ × ℝ), dens (whole u (2 * b)) ψ p.1 p.2
  rw [sum_cells (hψ.dens hV) _ _ (dens_vanish _ z)] at tot
  --> tot : 0 ≤ ∑ j ∈ Finset.range (N + 1 + 1), ∑ i ∈ Finset.range (N + 1 + 1), box (dens (whole u (2 * b)) ψ) (-1 / 2 + ↑i) (-1 / 2 + ↑j)
  have any : ∀ s t, box (dens (whole u (2 * b)) ψ) s t ≤ C := fun s t => by
    --> s t : ℝ  ⊢ box (dens (whole u (2 * b)) ψ) s t ≤ C
    refine (strip_mono (hψ.dens hV) (nice_const C) (by linarith) fun x _ y _ => ?_).trans (by simp [strip])
    --> x : ℝ;  x✝¹ : x ∈ Ioo s (s + 1);  y : ℝ;  x✝ : y ∈ Ioo t (t + 1)  ⊢ dens (whole u (2 * b)) ψ x y ≤ C
    have : ψ x y ≤ M := min_le_of_left_le (hM _ _).2
    have := ψ0 x y
    --> this : 0 ≤ ψ x y
    rw [dens, ← sq_abs (dx _ _ _), ← sq_abs (dy _ _ _)]
    --> ⊢ |dx ψ x y| ^ 2 + |dy ψ x y| ^ 2 + whole u (2 * b) x y * ψ x y ^ 2 ≤ C
    grw [hψ.dx_le, hψ.dy_le, le_abs_self (whole _ _ _ _), whole_le r0 r1 hu]
    --> ⊢ ↑K ^ 2 + ↑K ^ 2 + (|-2 * depth| + |2 * b|) * ψ x y ^ 2 ≤ C
    simp only [C]; /-> ⊢ ↑K ^ 2 + ↑K ^ 2 + (|-2 * depth| + |2 * b|) * ψ x y ^ 2 ≤ ↑K ^ 2 + ↑K ^ 2 + (|-2 * depth| + |2 * b|) * M ^ 2 -/ gcongr
  have inner : ∀ i j : ℤ, 1 ≤ i → i ≤ N → 1 ≤ j → j ≤ N → box (dens (whole u (2 * b)) ψ) (i - 1 / 2) (j - 1 / 2) = Q := by
    intro i j i1 i2 j1 j2
    --> i j : ℤ;  i1 : 1 ≤ i;  i2 : i ≤ ↑N;  j1 : 1 ≤ j;  j2 : j ≤ ↑N
    obtain ⟨c, d, c2, ti, pi, ii⟩ := tri_cell i
    --> c d : ℝ;  c2 : c ^ 2 = 1;  ti : ∀ x ∈ Ioo (↑i - 1 / 2) (↑i - 1 / 2 + 1), tri x = c * x + d
    --> pi : ∀ (x : ℝ), profile (x - ↑i - nudge i) = profile (c * x + d - (1 / 2 - reach))
    --> ii : ∀ (f : ℝ → ℝ), ∫ (x : ℝ) in ↑i - 1 / 2..↑i - 1 / 2 + 1, f (c * x + d) = ∫ (x : ℝ) in 0..0 + 1, f x
    obtain ⟨c', d', c2', tj, pj, ij⟩ := tri_cell j
    --> c' d' : ℝ;  c2' : c' ^ 2 = 1;  tj : ∀ x ∈ Ioo (↑j - 1 / 2) (↑j - 1 / 2 + 1), tri x = c' * x + d'
    --> pj : ∀ (x : ℝ), profile (x - ↑j - nudge j) = profile (c' * x + d' - (1 / 2 - reach))
    --> ij : ∀ (f : ℝ → ℝ), ∫ (x : ℝ) in ↑j - 1 / 2..↑j - 1 / 2 + 1, f (c' * x + d') = ∫ (x : ℝ) in 0..0 + 1, f x
    have big : ∀ i : ℤ, 1 ≤ i → i ≤ N → ∀ x ∈ Ioo (i - 1 / 2 : ℝ) (i - 1 / 2 + 1), M ≤ w x := fun i a b x hx => by
      --> cl : Claim b✝;  hV : Nice (whole u (2 * b✝))
      --> tot : 0 ≤ ∑ j ∈ Finset.range (N + 1 + 1), ∑ i ∈ Finset.range (N + 1 + 1), box (dens (whole u (2 * b✝)) ψ) (-1 / 2 + ↑i) (-1 / 2 + ↑j)
      --> any : ∀ (s t : ℝ), box (dens (whole u (2 * b✝)) ψ) s t ≤ C;  i1 : 1 ≤ i✝;  i2 : i✝ ≤ ↑N
      --> ti : ∀ x ∈ Ioo (↑i✝ - 1 / 2) (↑i✝ - 1 / 2 + 1), tri x = c * x + d
      --> pi : ∀ (x : ℝ), profile (x - ↑i✝ - nudge i✝) = profile (c * x + d - (1 / 2 - reach))
      --> ii : ∀ (f : ℝ → ℝ), ∫ (x : ℝ) in ↑i✝ - 1 / 2..↑i✝ - 1 / 2 + 1, f (c * x + d) = ∫ (x : ℝ) in 0..0 + 1, f x
      --> a : 1 ≤ i;  b : i ≤ ↑N;  x : ℝ;  hx : x ∈ Ioo (↑i - 1 / 2) (↑i - 1 / 2 + 1)  ⊢ M ≤ w x
      rify at a b
      --> a : 1 ≤ ↑i;  b : ↑i ≤ ↑N
      exact MK.trans (le_mul_of_one_le_right K.2 (le_max_of_le_right (le_min (by linarith [hx.1]) (by linarith [hx.2]))))
    have e : ∀ x ∈ Ioo (i - 1 / 2 : ℝ) (i - 1 / 2 + 1), ∀ y ∈ Ioo (j - 1 / 2 : ℝ) (j - 1 / 2 + 1), ψ x y = φ (c * x + d) (c' * y + d') :=
      fun x hx y hy => by
        --> x : ℝ;  hx : x ∈ Ioo (↑i - 1 / 2) (↑i - 1 / 2 + 1);  y : ℝ
        --> hy : y ∈ Ioo (↑j - 1 / 2) (↑j - 1 / 2 + 1)  ⊢ ψ x y = φ (c * x + d) (c' * y + d')
        rw [← ti x hx, ← tj y hy]
        --> ⊢ ψ x y = φ (tri x) (tri y)
        exact min_eq_left ((hM _ _).2.trans (le_min (big i i1 i2 x hx) (big j j1 j2 y hy)))
    trans box (fun x y => dens (corner reach (2 * b)) φ (c * x + d) (c' * y + d')) (i - 1 / 2) (j - 1 / 2)
    --> ⊢ … = box (fun x y => dens (corner reach (2 * b)) φ (c * x + d) (c' * y + d')) (↑i - 1 / 2) (↑j - 1 / 2)
    · refine strip_congr (by linarith) fun x hx y hy => ?_
      --> x : ℝ;  hx : x ∈ Ioo (↑i - 1 / 2) (↑i - 1 / 2 + 1);  y : ℝ
      --> hy : y ∈ Ioo (↑j - 1 / 2) (↑j - 1 / 2 + 1)
      --> ⊢ dens (whole u (2 * b)) ψ x y = dens (corner reach (2 * b)) φ (c * x + d) (c' * y + d')
      have ex : (fun t => ψ t y) =ᶠ[𝓝 x] fun t => φ (c * t + d) (c' * y + d') := eventually_of_mem (isOpen_Ioo.mem_nhds hx) fun t ht => e t ht y hy
      have ey : (fun t => ψ x t) =ᶠ[𝓝 y] fun t => φ (c * x + d) (c' * t + d') := eventually_of_mem (isOpen_Ioo.mem_nhds hy) (e x hx)
      have v : whole u (2 * b) x y = corner reach (2 * b) (c * x + d) (c' * y + d') := by
        rw [whole_eq r0 r1 hu _ i j (abs_le.2 ⟨by linarith [hx.1], by linarith [hx.2]⟩) (abs_le.2 ⟨by linarith [hy.1], by linarith [hy.2]⟩),
          corner, ← pi, ← pj]
        --> ⊢ -2 * depth * (profile (x - ↑i - (u ![i, j]).ofLp 0) * profile (y - ↑j - (u ![i, j]).ofLp 1)) - 2 * b = -2 * depth * (profile (x - ↑i - nudge i) * profile (y - ↑j - nudge j)) - 2 * b
        rfl
      simp only [dens, dx, dy, ex.deriv_eq, ey.deriv_eq, v, e x hx y hy, deriv_affine (fun t => φ t (c' * y + d')),
        deriv_affine (fun t => φ (c * x + d) t), mul_pow, c2, c2', one_mul]
    --> ⊢ box (fun x y => dens (corner reach (2 * b)) φ (c * x + d) (c' * y + d')) (↑i - 1 / 2) (↑j - 1 / 2) = Q
    · simp only [Q]
      --> ⊢ … = box (dens (corner reach (2 * b)) φ) 0 0
      generalize dens (corner reach (2 * b)) φ = f
      --> f : Fn  ⊢ box (fun x y => f (c * x + d) (c' * y + d')) (↑i - 1 / 2) (↑j - 1 / 2) = box f 0 0
      simp only [box, strip, fun y => ii fun x => f x y]
      --> ⊢ ∫ (y : ℝ) in ↑j - 1 / 2..↑j - 1 / 2 + 1, ∫ (x : ℝ) in 0..0 + 1, f x (c' * y + d') = ∫ (y : ℝ) (x : ℝ) in 0..0 + 1, f x y
      exact ij fun y => ∫ x in _.._, f x y
  have row : ∀ (f : ℕ → ℝ) (A B : ℝ), (∀ i, f i ≤ A) → (∀ i < N, f (i + 1) ≤ B) → ∑ i ∈ Finset.range (N + 1 + 1), f i ≤ N * B + 2 * A := by
    intro f A B hA hB
    --> f : ℕ → ℝ;  A B : ℝ;  hA : ∀ (i : ℕ), f i ≤ A;  hB : ∀ i < N, f (i + 1) ≤ B
    rw [Finset.sum_range_succ, Finset.sum_range_succ']
    --> ⊢ ∑ k ∈ Finset.range N, f (k + 1) + f 0 + f (N + 1) ≤ ↑N * B + 2 * A
    have := Finset.sum_le_sum fun i hi => hB i (Finset.mem_range.1 hi)
    --> this : ∑ i ∈ Finset.range N, f (i + 1) ≤ ∑ i ∈ Finset.range N, B
    simp only [Finset.sum_const, Finset.card_range, nsmul_eq_mul] at this
    --> this : ∑ i ∈ Finset.range N, f (i + 1) ≤ ↑N * B
    linarith [hA 0, hA (N + 1)]
  refine (tot.trans (row _ _ _ (fun j => row _ C C (fun _ => any _ _) fun _ _ => any _ _)
    fun j hj => row _ C Q (fun _ => any _ _) fun i hi => le_of_eq ?_)).trans_eq (by ring)
  --> j : ℕ;  hj : j < N;  i : ℕ;  hi : i < N
  --> ⊢ box (dens (whole u (2 * b)) ψ) (-1 / 2 + ↑(i + 1)) (-1 / 2 + ↑(j + 1)) = Q
  rw [← inner (i + 1) (j + 1) (by omega) (by omega) (by omega) (by omega)]
  --> ⊢ … = box (dens (whole u (2 * b)) ψ) (↑(↑i + 1) - 1 / 2) (↑(↑j + 1) - 1 / 2)
  congr 1 <;> push_cast <;> ring

end RDM
end

/-! ## A positive, piecewise approximate solution with small jumps bounds the cell's energy on both sides -/
noncomputable section
namespace RDM
open MeasureTheory Set Filter Topology

structure Grid (n : ℕ) (X : ℕ → ℝ) : Prop where
  zero : X 0 = 0
  one : X n = 1
  step : ∀ i < n, X i < X (i + 1)

abbrev cell (X : ℕ → ℝ) (i : ℕ) : Set ℝ := Icc (X i) (X (i + 1))

def idx (n : ℕ) (X : ℕ → ℝ) (x : ℝ) : ℕ := Nat.findGreatest (fun i => X i ≤ x) (n - 1)

def glue (n : ℕ) (X : ℕ → ℝ) (f : ℕ → ℕ → Fn) : Fn := fun x y =>
  if x ∈ Icc 0 1 ∧ y ∈ Icc 0 1 then f (idx n X x) (idx n X y) x y else 0

abbrev Meas (f : Fn) : Prop := Measurable fun p : ℝ × ℝ => f p.1 p.2

variable {n : ℕ} {X : ℕ → ℝ}

lemma Grid.pos (g : Grid n X) : 0 < n := Nat.pos_of_ne_zero fun h => by linarith [h ▸ g.one, g.zero]

lemma Grid.mono (g : Grid n X) {i j : ℕ} (h : i ≤ j) (k : j ≤ n) : X i ≤ X j := by
  induction j, h using Nat.le_induction with
  --> k : i ≤ n  ⊢ X i ≤ X i
  | base => rfl
  --> ih : j ≤ n → X i ≤ X j;  k : j + 1 ≤ n  ⊢ X i ≤ X (j + 1)
  | succ j _ ih => exact (ih (by omega)).trans (g.step j k).le

lemma Grid.mem (g : Grid n X) {i : ℕ} (h : i ≤ n) : X i ∈ Icc (0 : ℝ) 1 :=
  ⟨g.zero ▸ g.mono i.zero_le h, g.one ▸ g.mono h le_rfl⟩

lemma Grid.sub (g : Grid n X) {i : ℕ} (h : i < n) : cell X i ⊆ Icc 0 1 := Icc_subset_Icc (g.mem h.le).1 (g.mem h).2

lemma Grid.lt (g : Grid n X) (x : ℝ) : idx n X x < n := (Nat.findGreatest_le _).trans_lt (by have := g.pos; /-> this : 0 < n  ⊢ n - 1 < n -/ omega)

lemma Grid.at (g : Grid n X) {x : ℝ} (h : x ∈ Icc (0 : ℝ) 1) : x ∈ cell X (idx n X x) := by
  refine ⟨Nat.findGreatest_spec (P := fun i => X i ≤ x) (Nat.zero_le _) (g.zero.trans_le h.1), ?_⟩
  --> ⊢ x ≤ X (idx n X x + 1)
  by_cases k : idx n X x + 1 = n
  --> k : idx n X x + 1 = n
  · rw [k, g.one]; /-> ⊢ x ≤ 1 -/ exact h.2
  --> k : ¬idx n X x + 1 = n
  · exact le_of_not_ge (Nat.findGreatest_is_greatest (P := fun i => X i ≤ x) (Nat.lt_succ_self (idx n X x)) (by have := g.lt x; /-> this : idx n X x < n  ⊢ idx n X x + 1 ≤ n - 1 -/ omega))

lemma Grid.idx_eq (g : Grid n X) {i : ℕ} (h : i < n) {x : ℝ} (k : x ∈ Ioo (X i) (X (i + 1))) : idx n X x = i := by
  have a := g.at (g.sub h (Ioo_subset_Icc_self k))
  --> a : x ∈ cell X (idx n X x)
  rcases lt_trichotomy (idx n X x) i with c | c | c
  --> c : idx n X x < i
  · linarith [g.mono (Nat.succ_le_of_lt c) h.le, a.2, k.1]
  --> c : idx n X x = i
  · exact c
  --> c : i < idx n X x
  · linarith [g.mono (Nat.succ_le_of_lt c) (g.lt x).le, a.1, k.2]

lemma glue_eq (f : ℕ → ℕ → Fn) {x y : ℝ} (hx : x ∈ Icc (0 : ℝ) 1) (hy : y ∈ Icc (0 : ℝ) 1) :
    glue n X f x y = f (idx n X x) (idx n X y) x y := if_pos ⟨hx, hy⟩

lemma Grid.nice (g : Grid n X) {f : ℕ → ℕ → Fn} (m : ∀ i j, Meas (f i j))
    (b : ∀ i < n, ∀ j < n, ∃ C, ∀ x ∈ cell X i, ∀ y ∈ cell X j, |f i j x y| ≤ C) : Nice (glue n X f) := by
  constructor
  --> ⊢ Measurable fun p => glue n X f p.1 p.2
  · have mi : Measurable (idx n X) := Monotone.measurable fun x y h => Nat.findGreatest_mono_left (fun i (k : X i ≤ x) => k.trans h) _
    have a : Measurable fun q : (ℝ × ℝ) × ℕ × ℕ => f q.2.1 q.2.2 q.1.1 q.1.2 := measurable_from_prod_countable_left fun k => m k.1 k.2
    have k : Measurable fun p : ℝ × ℝ => (p, idx n X p.1, idx n X p.2) := by fun_prop
    have := a.comp k
    --> this : Measurable ((fun q => f q.2.1 q.2.2 q.1.1 q.1.2) ∘ fun p => (p, idx n X p.1, idx n X p.2))
    simp only [Function.comp_def] at this
    --> this : Measurable fun x => f (idx n X x.1) (idx n X x.2) x.1 x.2
    exact Measurable.ite (measurableSet_Icc.prod measurableSet_Icc) this measurable_const
  --> ⊢ ∀ (R : ℝ), ∃ C, ∀ (x y : ℝ), |x| ≤ R → |y| ≤ R → |glue n X f x y| ≤ C
  · choose! C hC using b
    --> C : ℕ → ℕ → ℝ;  hC : ∀ i < n, ∀ j < n, ∀ x ∈ cell X i, ∀ y ∈ cell X j, |f i j x y| ≤ C i j
    obtain ⟨D, hD⟩ := (((finite_Iio n).prod (finite_Iio n)).image fun p => C p.1 p.2).bddAbove
    --> D : ℝ;  hD : D ∈ upperBounds ((fun p => C p.1 p.2) '' Iio n ×ˢ Iio n)
    refine fun _ => ⟨|D|, fun x y _ _ => ?_⟩
    --> x y : ℝ;  x✝¹ : |x| ≤ x✝²;  x✝ : |y| ≤ x✝²  ⊢ |glue n X f x y| ≤ |D|
    unfold glue
    --> ⊢ |if x ∈ Icc 0 1 ∧ y ∈ Icc 0 1 then f (idx n X x) (idx n X y) x y else 0| ≤ |D|
    split_ifs with h
    --> h : x ∈ Icc 0 1 ∧ y ∈ Icc 0 1  ⊢ |f (idx n X x) (idx n X y) x y| ≤ |D|
    · exact (hC _ (g.lt x) _ (g.lt y) x (g.at h.1) y (g.at h.2)).trans ((hD ⟨(_, _), ⟨g.lt x, g.lt y⟩, rfl⟩).trans (le_abs_self _))
    --> h : ¬(x ∈ Icc 0 1 ∧ y ∈ Icc 0 1)  ⊢ |0| ≤ |D|
    · simp

lemma cell_ftc {F F' f : ℝ → ℝ} {a b C : ℝ} {K} (d : ∀ x ∈ uIcc a b, HasDerivAt F (F' x) x) (hC : ∀ x ∈ uIcc a b, |F' x| ≤ C)
    (hf : LipschitzWith K f) : ∫ x in a..b, (F' x * f x ^ 2 + F x * (2 * f x * deriv f x)) = F b * f b ^ 2 - F a * f a ^ 2 := by
  have l : LipschitzOnWith C.toNNReal F (uIcc a b) := (convex_uIcc a b).lipschitzOnWith_of_nnnorm_hasDerivWithin_le
    (fun x hx => (d x hx).hasDerivWithinAt) fun x hx => NNReal.coe_le_coe.1 ((hC x hx).trans (Real.le_coe_toNNReal C))
  have k := (hf.lipschitzOnWith (s := uIcc a b)).absolutelyContinuousOnInterval
  --> k : AbsolutelyContinuousOnInterval f a b
  simp only [pow_two]
  --> ⊢ ∫ (x : ℝ) in a..b, F' x * (f x * f x) + F x * (2 * f x * deriv f x) = F b * (f b * f b) - F a * (f a * f a)
  refine Eq.trans (intervalIntegral.integral_congr_ae ?_) (l.absolutelyContinuousOnInterval.mul (k.mul k)).integral_deriv_eq_sub
  --> ⊢ ∀ᵐ (x : ℝ), x ∈ uIoc a b → F' x * (f x * f x) + F x * (2 * f x * deriv f x) = deriv (F * (f * f)) x
  filter_upwards [hf.ae_differentiableAt (μ := volume)] with x hx m
  --> x : ℝ;  hx : DifferentiableAt ℝ f x;  m : x ∈ uIoc a b
  rw [((d x (uIoc_subset_uIcc m)).mul (hx.hasDerivAt.mul hx.hasDerivAt)).deriv]
  --> ⊢ … = F' x * (f * f) x + F x * (deriv f x * f x + f x * deriv f x)
  simp only [Pi.mul_apply]; /-> ⊢ … = F' x * (f x * f x) + … -/ ring

lemma sup_bound {K ψ} (hψ : Lip K ψ) (y : ℝ) {x : ℝ} (hx : x ∈ Icc (0 : ℝ) 1) :
    ψ x y ^ 2 ≤ ∫ t in (0 : ℝ)..1, (ψ t y ^ 2 + (ψ t y ^ 2 + dx ψ t y ^ 2)) := by
  obtain ⟨z, hz, least⟩ := isCompact_Icc.exists_isMinOn ⟨x, hx⟩ (f := fun t => ψ t y ^ 2) ((hψ.1 y).continuous.pow 2).continuousOn
  --> z : ℝ;  hz : z ∈ Icc 0 1;  least : IsMinOn (fun t => ψ t y ^ 2) (Icc 0 1) z
  have i := (hψ.nice.sq.add hψ.nice_dx.sq).ix y
  --> i : ∀ (a b : ℝ), IntervalIntegrable (fun x => ψ x y ^ 2 + dx ψ x y ^ 2) volume a b
  rw [intervalIntegral.integral_add (hψ.nice.sq.ix ..) (i ..)]
  --> ⊢ ψ x y ^ 2 ≤ (∫ (x : ℝ) in 0..1, ψ x y ^ 2) + ∫ (x : ℝ) in 0..1, ψ x y ^ 2 + dx ψ x y ^ 2
  have h1 := intervalIntegral.integral_mono_on zero_le_one intervalIntegrable_const (hψ.nice.sq.ix y 0 1) (isMinOn_iff.1 least)
  --> h1 : ∫ (u : ℝ) in 0..1, ψ z y ^ 2 ≤ ∫ (u : ℝ) in 0..1, ψ u y ^ 2
  have h2 := cell_ftc (a := z) (b := x) (C := 0) (fun t _ => hasDerivAt_const t (1 : ℝ)) (by simp) (hψ.1 y)
  --> h2 : ∫ (x : ℝ) in z..x, 0 * ψ x y ^ 2 + 1 * (2 * ψ x y * deriv (fun x => ψ x y) x) = 1 * ψ x y ^ 2 - 1 * ψ z y ^ 2
  simp only [zero_mul, one_mul, zero_add, intervalIntegral.integral_const, sub_zero, one_smul] at h1 h2
  --> h1 : ψ z y ^ 2 ≤ ∫ (u : ℝ) in 0..1, ψ u y ^ 2
  --> h2 : ∫ (x : ℝ) in z..x, 2 * ψ x y * deriv (fun x => ψ x y) x = ψ x y ^ 2 - ψ z y ^ 2
  have h3 := intervalIntegral.norm_integral_le_abs_of_norm_le (f := fun t => 2 * ψ t y * deriv (fun x => ψ x y) t) (g := fun t => ψ t y ^ 2 + dx ψ t y ^ 2)
    (.of_forall fun t => abs_le.2 ⟨by unfold dx; nlinarith [sq_nonneg (ψ t y + deriv (fun x => ψ x y) t)], two_mul_le_add_sq _ _⟩) (i z x)
  --> h3 : ‖∫ (t : ℝ) in z..x, 2 * ψ t y * deriv (fun x => ψ x y) t‖ ≤ |∫ (t : ℝ) in z..x, ψ t y ^ 2 + dx ψ t y ^ 2|
  have h4 := intervalIntegral.abs_integral_mono_interval (a := z) (b := x)
    (uIoc_subset_uIoc_of_uIcc_subset_uIcc (uIcc_subset_uIcc (Icc_subset_uIcc hz) (Icc_subset_uIcc hx)))
    (.of_forall fun t => by simp only [Pi.zero_apply]; positivity) (i 0 1)
  --> h4 : |∫ (x : ℝ) in z..x, ψ x y ^ 2 + dx ψ x y ^ 2| ≤ |∫ (x : ℝ) in 0..1, ψ x y ^ 2 + dx ψ x y ^ 2|
  rw [abs_of_nonneg (intervalIntegral.integral_nonneg zero_le_one fun t _ => by positivity)] at h4
  --> h4 : |∫ (x : ℝ) in z..x, ψ x y ^ 2 + dx ψ x y ^ 2| ≤ ∫ (u : ℝ) in 0..1, ψ u y ^ 2 + dx ψ u y ^ 2
  rw [h2] at h3
  --> h3 : ‖ψ x y ^ 2 - ψ z y ^ 2‖ ≤ |∫ (t : ℝ) in z..x, ψ t y ^ 2 + dx ψ t y ^ 2|
  linarith [Real.le_norm_self (ψ x y ^ 2 - ψ z y ^ 2)]

/-- A piecewise flux in the x direction, with its derivative, whose jumps and values at the walls are at most `e`. -/
structure Flux (n : ℕ) (X : ℕ → ℝ) (e : ℝ) (F F' : ℕ → ℕ → Fn) : Prop where
  meas : ∀ i j, Meas (F i j) ∧ Meas (F' i j)
  good : ∀ i < n, ∀ j < n, ∃ C D, ∀ x ∈ cell X i, ∀ y ∈ cell X j,
    |F i j x y| ≤ C ∧ |F' i j x y| ≤ D ∧ HasDerivAt (fun x => F i j x y) (F' i j x y) x
  jump : ∀ i, i + 1 < n → ∀ j < n, ∀ y ∈ cell X j, |F i j (X (i + 1)) y - F (i + 1) j (X (i + 1)) y| ≤ e
  wall : ∀ i < n, ∀ j < n, ∀ y ∈ cell X j, ∀ k, k = 0 ∧ k = i ∨ k = n ∧ k = i + 1 → |F i j (X k) y| ≤ e

lemma Flux.ineq {e F F' K ψ} (h : Flux n X e F F') (g : Grid n X) (hψ : Lip K ψ) : ∃ T, Nice T ∧ 0 ≤ box T 0 0 ∧
    ∀ x ∈ Icc (0 : ℝ) 1, ∀ y ∈ Icc (0 : ℝ) 1, T x y = F' (idx n X x) (idx n X y) x y * ψ x y ^ 2 +
      F (idx n X x) (idx n X y) x y * (2 * ψ x y * dx ψ x y) + (n + 1) * e * (ψ x y ^ 2 + (ψ x y ^ 2 + dx ψ x y ^ 2)) := by
  choose! C D good using h.good
  --> C D : ℕ → ℕ → ℝ
  --> good : ∀ i < n, ∀ j < n, ∀ x ∈ cell X i, ∀ y ∈ cell X j, |F i j x y| ≤ C i j ∧ |F' i j x y| ≤ D i j ∧ HasDerivAt (fun x => F i j x y) (F' i j x y) x
  have nF := g.nice (fun i j => (h.meas i j).1) fun i a j b => ⟨_, fun x c y d => (good i a j b x c y d).1⟩
  --> nF : Nice (glue n X F)
  have nF' := g.nice (fun i j => (h.meas i j).2) fun i a j b => ⟨_, fun x c y d => (good i a j b x c y d).2.1⟩
  --> nF' : Nice (glue n X F')
  have n1 := (nF'.mul hψ.nice.sq).add (nF.mul (((nice_const 2).mul hψ.nice).mul hψ.nice_dx))
  --> n1 : Nice fun x y => glue n X F' x y * ψ x y ^ 2 + glue n X F x y * (2 * ψ x y * dx ψ x y)
  have n2 := (nice_const ((n + 1) * e)).mul (hψ.nice.sq.add (hψ.nice.sq.add hψ.nice_dx.sq))
  --> n2 : Nice fun x y => (↑n + 1) * e * (ψ x y ^ 2 + (ψ x y ^ 2 + dx ψ x y ^ 2))
  refine ⟨_, n1.add n2, ?_, fun x hx y hy => by simp only [glue_eq _ hx hy]⟩
  --> ⊢ 0 ≤ box (fun x y => glue n X F' x y * ψ x y ^ 2 + glue n X F x y * (2 * ψ x y * dx ψ x y) + …) 0 0
  simp only [box, strip, zero_add]
  --> ⊢ 0 ≤ ∫ (y : ℝ) (x : ℝ) in 0..1, …
  refine intervalIntegral.integral_nonneg zero_le_one fun y hy => ?_
  --> y : ℝ;  hy : y ∈ Icc 0 1  ⊢ 0 ≤ ∫ (x : ℝ) in 0..1, …
  rw [intervalIntegral.integral_add (n1.ix ..) (n2.ix ..), intervalIntegral.integral_const_mul]
  --> ⊢ 0 ≤ (∫ (x : ℝ) in 0..1, …) + (↑n + 1) * e * ∫ (x : ℝ) in 0..1, ψ x y ^ 2 + (ψ x y ^ 2 + dx ψ x y ^ 2)
  have sb : ∀ i ≤ n, ∀ v, |v| ≤ e → -(e * ∫ t in (0 : ℝ)..1, (ψ t y ^ 2 + (ψ t y ^ 2 + dx ψ t y ^ 2))) ≤ v * ψ (X i) y ^ 2 :=
    fun i hi v hv => by nlinarith [sup_bound hψ y (g.mem hi), sq_nonneg (ψ (X i) y), abs_le.1 hv, (abs_nonneg v).trans hv]
  generalize (∫ t in (0 : ℝ)..1, (ψ t y ^ 2 + (ψ t y ^ 2 + dx ψ t y ^ 2))) = S at *
  --> S : ℝ;  sb : ∀ i ≤ n, ∀ (v : ℝ), |v| ≤ e → -(e * S) ≤ v * ψ (X i) y ^ 2  ⊢ 0 ≤ … + (↑n + 1) * e * S
  have one : ∀ i < n, ∫ x in X i..X (i + 1), (glue n X F' x y * ψ x y ^ 2 + glue n X F x y * (2 * ψ x y * dx ψ x y)) =
      F i (idx n X y) (X (i + 1)) y * ψ (X (i + 1)) y ^ 2 - F i (idx n X y) (X i) y * ψ (X i) y ^ 2 := fun i hi => by
    --> i : ℕ;  hi : i < n
    --> ⊢ ∫ (x : ℝ) in X i..X (i + 1), … = F i (idx n X y) (X (i + 1)) y * ψ (X (i + 1)) y ^ 2 - F i (idx n X y) (X i) y * ψ (X i) y ^ 2
    have k := fun x (hx : x ∈ uIcc (X i) (X (i + 1))) => good i hi _ (g.lt y) x (by rwa [uIcc_of_le (g.step i hi).le] at hx) y (g.at hy)
    --> k : ∀ x ∈ uIcc (X i) (X (i + 1)), |F i (idx n X y) x y| ≤ C i (idx n X y) ∧ |F' i (idx n X y) x y| ≤ D i (idx n X y) ∧ HasDerivAt (fun x => F i (idx n X y) x y) (F' i (idx n X y) x y) x
    refine Eq.trans (int_congr (g.step i hi).le fun x hx => ?_) (cell_ftc (fun x hx => (k x hx).2.2) (fun x hx => (k x hx).2.1) (hψ.1 y))
    --> x : ℝ;  hx : x ∈ Ioo (X i) (X (i + 1))
    --> ⊢ … = F' i (idx n X y) x y * ψ x y ^ 2 + F i (idx n X y) x y * (2 * ψ x y * deriv (fun x => ψ x y) x)
    simp only [glue_eq _ (g.sub hi (Ioo_subset_Icc_self hx)) hy, g.idx_eq hi hx, dx]
  have all : ∀ i < n, F i (idx n X y) (X (i + 1)) y * ψ (X (i + 1)) y ^ 2 - (i + 1) * e * S ≤
      ∫ x in X 0..X (i + 1), (glue n X F' x y * ψ x y ^ 2 + glue n X F x y * (2 * ψ x y * dx ψ x y)) := fun i hi => by
    --> i : ℕ;  hi : i < n
    --> ⊢ F i (idx n X y) (X (i + 1)) y * ψ (X (i + 1)) y ^ 2 - (↑i + 1) * e * S ≤ ∫ (x : ℝ) in X 0..X (i + 1), …
    induction i with
    | zero =>
      --> hi : 0 < n
      --> ⊢ F 0 (idx n X y) (X (0 + 1)) y * ψ (X (0 + 1)) y ^ 2 - (↑0 + 1) * e * S ≤ ∫ (x : ℝ) in X 0..X (0 + 1), …
      rw [one 0 hi]; push_cast
      --> ⊢ F 0 (idx n X y) (X 1) y * ψ (X 1) y ^ 2 - (0 + 1) * e * S ≤ F 0 (idx n X y) (X 1) y * ψ (X 1) y ^ 2 - F 0 (idx n X y) (X 0) y * ψ (X 0) y ^ 2
      linarith [sb 0 hi.le _ ((abs_neg _).trans_le (h.wall 0 hi _ (g.lt y) y (g.at hy) 0 (by simp)))]
    | succ i ih =>
      --> ih : i < n → F i (idx n X y) (X (i + 1)) y * ψ (X (i + 1)) y ^ 2 - (↑i + 1) * e * S ≤ ∫ (x : ℝ) in X 0..X (i + 1), glue n X F' x y * ψ x y ^ 2 + glue n X F x y * (2 * ψ x y * dx ψ x y)
      --> hi : i + 1 < n
      --> ⊢ F (i + 1) (idx n X y) (X (i + 1 + 1)) y * ψ (X (i + 1 + 1)) y ^ 2 - (↑(i + 1) + 1) * e * S ≤ ∫ (x : ℝ) in X 0..X (i + 1 + 1), …
      rw [← intervalIntegral.integral_add_adjacent_intervals (n1.ix y _ (X (i + 1))) (n1.ix ..), one _ hi]; push_cast
      --> ⊢ … - (↑i + 1 + 1) * e * S ≤ (∫ (x : ℝ) in X 0..X (i + 1), …) + (F (i + 1) (idx n X y) (X (i + 1 + 1)) y * ψ (X (i + 1 + 1)) y ^ 2 - F (i + 1) (idx n X y) (X (i + 1)) y * ψ (X (i + 1)) y ^ 2)
      linarith [ih (by omega), sb _ hi.le _ (h.jump i hi _ (g.lt y) y (g.at hy))]
  obtain ⟨k, rfl⟩ := Nat.exists_eq_add_one.2 g.pos
  --> k : ℕ;  h : Flux (k + 1) X e F F';  g : Grid (k + 1) X;  good : ∀ i < k + 1, ∀ j < k + 1, …
  --> nF : Nice (glue (k + 1) X F);  nF' : Nice (glue (k + 1) X F')
  --> n1 : Nice fun x y => glue (k + 1) X F' x y * ψ x y ^ 2 + glue (k + 1) X F x y * (2 * ψ x y * dx ψ x y)
  --> n2 : Nice fun x y => (↑(k + 1) + 1) * e * (ψ x y ^ 2 + (ψ x y ^ 2 + dx ψ x y ^ 2))
  --> sb : ∀ i ≤ k + 1, ∀ (v : ℝ), |v| ≤ e → -(e * S) ≤ v * ψ (X i) y ^ 2
  --> one : ∀ i < k + 1, ∫ (x : ℝ) in X i..X (i + 1), glue (k + 1) X F' x y * ψ x y ^ 2 + glue (k + 1) X F x y * (2 * ψ x y * dx ψ x y) = F i (idx (k + 1) X y) (X (i + 1)) y * ψ (X (i + 1)) y ^ 2 - F i (idx (k + 1) X y) (X i) y * ψ (X i) y ^ 2
  --> all : ∀ i < k + 1, F i (idx (k + 1) X y) (X (i + 1)) y * ψ (X (i + 1)) y ^ 2 - (↑i + 1) * e * S ≤ ∫ (x : ℝ) in X 0..X (i + 1), glue (k + 1) X F' x y * ψ x y ^ 2 + glue (k + 1) X F x y * (2 * ψ x y * dx ψ x y)
  --> ⊢ 0 ≤ (∫ (x : ℝ) in 0..1, glue (k + 1) X F' x y * ψ x y ^ 2 + glue (k + 1) X F x y * (2 * ψ x y * dx ψ x y)) + (↑(k + 1) + 1) * e * S
  have h1 := all k (by omega)
  --> h1 : F k (idx (k + 1) X y) (X (k + 1)) y * ψ (X (k + 1)) y ^ 2 - (↑k + 1) * e * S ≤ ∫ (x : ℝ) in X 0..X (k + 1), glue (k + 1) X F' x y * ψ x y ^ 2 + glue (k + 1) X F x y * (2 * ψ x y * dx ψ x y)
  have h2 := sb _ le_rfl _ (h.wall k (by omega) _ (g.lt y) y (g.at hy) (k + 1) (by simp))
  --> h2 : -(e * S) ≤ F k (idx (k + 1) X y) (X (k + 1)) y * ψ (X (k + 1)) y ^ 2
  simp only [g.zero, g.one] at h1 h2
  --> h1 : F k (idx (k + 1) X y) 1 y * ψ 1 y ^ 2 - (↑k + 1) * e * S ≤ ∫ (x : ℝ) in 0..1, …
  --> h2 : -(e * S) ≤ F k (idx (k + 1) X y) 1 y * ψ 1 y ^ 2
  push_cast; /-> ⊢ 0 ≤ … + (↑k + 1 + 1) * e * S -/ linarith

/-- Pieces `u` with their first two derivatives in x. -/
structure Half (n : ℕ) (X : ℕ → ℝ) (m M ε : ℝ) (u u' u'' : ℕ → ℕ → Fn) : Prop where
  meas : ∀ i j, Meas (u i j) ∧ Meas (u' i j) ∧ Meas (u'' i j)
  bd : ∀ i < n, ∀ j < n, ∃ C, ∀ x ∈ cell X i, ∀ y ∈ cell X j, |u'' i j x y| ≤ C
  good : ∀ i < n, ∀ j < n, ∀ x ∈ cell X i, ∀ y ∈ cell X j, m ≤ u i j x y ∧ |u i j x y| ≤ M ∧ |u' i j x y| ≤ M ∧
    HasDerivAt (fun x => u i j x y) (u' i j x y) x ∧ HasDerivAt (fun x => u' i j x y) (u'' i j x y) x
  jump : ∀ i, i + 1 < n → ∀ j < n, ∀ y ∈ cell X j, |u i j (X (i + 1)) y - u (i + 1) j (X (i + 1)) y| ≤ ε ∧
    |u' i j (X (i + 1)) y - u' (i + 1) j (X (i + 1)) y| ≤ ε
  wall : ∀ i < n, ∀ j < n, ∀ y ∈ cell X j, ∀ k, k = 0 ∧ k = i ∨ k = n ∧ k = i + 1 → |u' i j (X k) y| ≤ ε

lemma Grid.ends (g : Grid n X) {i k : ℕ} (h : i < n) (c : k = i ∨ k = i + 1) : X k ∈ cell X i :=
  ⟨g.mono (by omega) (by omega), g.mono (by omega) h⟩

variable {m M ε : ℝ} {u u' u'' v v' v'' : ℕ → ℕ → Fn}

lemma Half.le (h : Half n X m M ε u u' u'') (g : Grid n X) : m ≤ M := by
  obtain ⟨a, b, -⟩ := h.good 0 g.pos 0 g.pos _ (g.ends g.pos (.inl rfl)) _ (g.ends g.pos (.inl rfl))
  --> a : m ≤ u 0 0 (X 0) (X 0);  b : |u 0 0 (X 0) (X 0)| ≤ M
  exact a.trans ((le_abs_self _).trans b)

lemma Half.quot (h : Half n X m M ε u u' u'') (g : Grid n X) (m0 : 0 < m) (e0 : 0 < ε) : Flux n X (2 * M * ε / m ^ 2)
    (fun i j x y => u' i j x y / u i j x y) (fun i j x y => u'' i j x y / u i j x y - (u' i j x y / u i j x y) ^ 2) := by
  have mM := h.le g
  --> mM : m ≤ M
  have M0 := m0.trans_le mM
  --> M0 : 0 < M
  have dv : ∀ {a b C m : ℝ}, 0 < m → m ≤ b → |a| ≤ C → |a / b| ≤ C / m := fun {a b C m} m0 p q => by
    --> h : Half n X m✝ M ε u u' u'';  m0✝ : 0 < m✝;  mM : m✝ ≤ M;  a b C : ℝ;  p : m ≤ b;  q : |a| ≤ C
    --> ⊢ |a / b| ≤ C / m
    rw [abs_div, abs_of_pos (m0.trans_le p)]
    --> ⊢ |a| / b ≤ C / m
    exact div_le_div₀ ((abs_nonneg _).trans q) q m0 p
  refine ⟨fun i j => ?_, fun i hi j hj => ?_, fun i hi j hj y hy => ?_, fun i hi j hj y hy k hk => ?_⟩
  --> i j : ℕ  ⊢ (Meas fun x y => u' i j x y / u i j x y) ∧ Meas fun x y => …
  · obtain ⟨a, b, c⟩ := h.meas i j
    --> a : Meas (u i j);  b : Meas (u' i j);  c : Meas (u'' i j)
    exact ⟨b.div a, (c.div a).sub ((b.div a).pow_const 2)⟩
  --> i : ℕ;  hi : i < n;  j : ℕ;  hj : j < n
  --> ⊢ ∃ C D, ∀ x ∈ cell X i, ∀ y ∈ cell X j, |u' i j x y / u i j x y| ≤ C ∧ |…| ≤ D ∧ HasDerivAt (fun x => u' i j x y / u i j x y) (u'' i j x y / u i j x y - (u' i j x y / u i j x y) ^ 2) x
  · obtain ⟨C, hC⟩ := h.bd i hi j hj
    --> C : ℝ;  hC : ∀ x ∈ cell X i, ∀ y ∈ cell X j, |u'' i j x y| ≤ C
    refine ⟨M / m, C / m + (M / m) ^ 2, fun x hx y hy => ?_⟩
    --> x : ℝ;  hx : x ∈ cell X i;  y : ℝ;  hy : y ∈ cell X j
    --> ⊢ |u' i j x y / u i j x y| ≤ M / m ∧ … ≤ C / m + (M / m) ^ 2 ∧ …
    obtain ⟨a, -, b, c, d⟩ := h.good i hi j hj x hx y hy
    --> a : m ≤ u i j x y;  b : |u' i j x y| ≤ M;  c : HasDerivAt (fun x => u i j x y) (u' i j x y) x
    --> d : HasDerivAt (fun x => u' i j x y) (u'' i j x y) x
    have p := m0.trans_le a
    --> p : 0 < u i j x y
    refine ⟨dv m0 a b, by grw [abs_sub, abs_pow, dv m0 a b, dv m0 a (hC x hx y hy)], (d.div c p.ne').congr_deriv (by field_simp)⟩
  --> i : ℕ;  hi : i + 1 < n;  j : ℕ;  hj : j < n;  y : ℝ;  hy : y ∈ cell X j
  --> ⊢ |u' i j (X (i + 1)) y / u i j (X (i + 1)) y - u' (i + 1) j (X (i + 1)) y / u (i + 1) j (X (i + 1)) y| ≤ 2 * M * ε / m ^ 2
  · obtain ⟨a, -⟩ := h.good i (by omega) j hj _ (g.ends (by omega) (.inr rfl)) y hy
    --> a : m ≤ u i j (X (i + 1)) y
    obtain ⟨b, c, d, -⟩ := h.good _ hi j hj _ (g.ends hi (.inl rfl)) y hy
    --> b : m ≤ u (i + 1) j (X (i + 1)) y;  c : |u (i + 1) j (X (i + 1)) y| ≤ M
    --> d : |u' (i + 1) j (X (i + 1)) y| ≤ M
    obtain ⟨j0, j1⟩ := h.jump i hi j hj y hy
    --> j0 : |u i j (X (i + 1)) y - u (i + 1) j (X (i + 1)) y| ≤ ε
    --> j1 : |u' i j (X (i + 1)) y - u' (i + 1) j (X (i + 1)) y| ≤ ε
    rw [div_sub_div _ _ (m0.trans_le a).ne' (m0.trans_le b).ne']
    --> ⊢ |(u' i j (X (i + 1)) y * u (i + 1) j (X (i + 1)) y - u i j (X (i + 1)) y * u' (i + 1) j (X (i + 1)) y) / (u i j (X (i + 1)) y * u (i + 1) j (X (i + 1)) y)| ≤ 2 * M * ε / m ^ 2
    refine dv (by positivity) (by nlinarith) ?_
    --> ⊢ |… - …| ≤ 2 * M * ε
    rw [show ∀ p q r s : ℝ, p * q - r * s = (p - s) * q - (r - q) * s by intros; /-> ⊢ p✝ * q✝ - r✝ * s✝ = (p✝ - s✝) * q✝ - (r✝ - q✝) * s✝ -/ ring]
    --> ⊢ |(u' i j (X (i + 1)) y - u' (i + 1) j (X (i + 1)) y) * u (i + 1) j (X (i + 1)) y - (u i j (X (i + 1)) y - u (i + 1) j (X (i + 1)) y) * u' (i + 1) j (X (i + 1)) y| ≤ 2 * M * ε
    grw [abs_sub, abs_mul, abs_mul, j0, j1, c, d]; /-> ⊢ ε * M + ε * M ≤ 2 * M * ε -/ linarith
  --> i : ℕ;  hi : i < n;  j : ℕ;  hj : j < n;  y : ℝ;  hy : y ∈ cell X j;  k : ℕ
  --> hk : k = 0 ∧ k = i ∨ k = n ∧ k = i + 1  ⊢ |u' i j (X k) y / u i j (X k) y| ≤ 2 * M * ε / m ^ 2
  · obtain ⟨a, -⟩ := h.good i hi j hj _ (g.ends (k := k) hi (by omega)) y hy
    --> a : m ≤ u i j (X k) y
    refine (dv m0 a (h.wall i hi j hj y hy k hk)).trans ?_
    --> ⊢ ε / m ≤ 2 * M * ε / m ^ 2
    field_simp; /-> ⊢ m ≤ 2 * M -/ linarith

lemma Half.prod (h : Half n X m M ε u u' u'') (g : Grid n X) (m0 : 0 < m) (e0 : 0 < ε) : Flux n X (2 * M * ε)
    (fun i j x y => -(u i j x y * u' i j x y)) (fun i j x y => -(u' i j x y * u' i j x y + u i j x y * u'' i j x y)) := by
  have M0 := m0.trans_le (h.le g)
  --> M0 : 0 < M
  refine ⟨fun i j => ?_, fun i hi j hj => ?_, fun i hi j hj y hy => ?_, fun i hi j hj y hy k hk => ?_⟩
  --> i j : ℕ  ⊢ (Meas fun x y => -(u i j x y * u' i j x y)) ∧ Meas fun x y => …
  · obtain ⟨a, b, c⟩ := h.meas i j
    --> a : Meas (u i j);  b : Meas (u' i j);  c : Meas (u'' i j)
    exact ⟨(a.mul b).neg, ((b.mul b).add (a.mul c)).neg⟩
  --> i : ℕ;  hi : i < n;  j : ℕ;  hj : j < n
  --> ⊢ ∃ C D, ∀ x ∈ cell X i, ∀ y ∈ cell X j, |(-(u i j x y * u' i j x y))| ≤ C ∧ |(…)| ≤ D ∧ HasDerivAt (fun x => -(u i j x y * u' i j x y)) (-(u' i j x y * u' i j x y + u i j x y * u'' i j x y)) x
  · obtain ⟨C, hC⟩ := h.bd i hi j hj
    --> C : ℝ;  hC : ∀ x ∈ cell X i, ∀ y ∈ cell X j, |u'' i j x y| ≤ C
    refine ⟨M * M, M * M + M * C, fun x hx y hy => ?_⟩
    --> x : ℝ;  hx : x ∈ cell X i;  y : ℝ;  hy : y ∈ cell X j
    --> ⊢ |(-(u i j x y * u' i j x y))| ≤ M * M ∧ … ≤ M * M + M * C ∧ …
    obtain ⟨-, a, b, c, d⟩ := h.good i hi j hj x hx y hy
    --> a : |u i j x y| ≤ M;  b : |u' i j x y| ≤ M;  c : HasDerivAt (fun x => u i j x y) (u' i j x y) x
    --> d : HasDerivAt (fun x => u' i j x y) (u'' i j x y) x
    exact ⟨by grw [abs_neg, abs_mul, a, b], by grw [abs_neg, abs_add_le, abs_mul, abs_mul, a, b, b, hC x hx y hy], (c.mul d).neg⟩
  --> i : ℕ;  hi : i + 1 < n;  j : ℕ;  hj : j < n;  y : ℝ;  hy : y ∈ cell X j
  --> ⊢ |-(u i j (X (i + 1)) y * u' i j (X (i + 1)) y) - -(u (i + 1) j (X (i + 1)) y * u' (i + 1) j (X (i + 1)) y)| ≤ 2 * M * ε
  · obtain ⟨-, a, -⟩ := h.good i (by omega) j hj _ (g.ends (by omega) (.inr rfl)) y hy
    --> a : |u i j (X (i + 1)) y| ≤ M
    obtain ⟨-, -, d, -⟩ := h.good _ hi j hj _ (g.ends hi (.inl rfl)) y hy
    --> d : |u' (i + 1) j (X (i + 1)) y| ≤ M
    obtain ⟨j0, j1⟩ := h.jump i hi j hj y hy
    --> j0 : |u i j (X (i + 1)) y - u (i + 1) j (X (i + 1)) y| ≤ ε
    --> j1 : |u' i j (X (i + 1)) y - u' (i + 1) j (X (i + 1)) y| ≤ ε
    rw [show ∀ p q r s : ℝ, -(p * q) - -(r * s) = -((q - s) * p + (p - r) * s) by intros; /-> ⊢ -(p✝ * q✝) - -(r✝ * s✝) = -((q✝ - s✝) * p✝ + (p✝ - r✝) * s✝) -/ ring]
    --> ⊢ |(-((u' i j (X (i + 1)) y - u' (i + 1) j (X (i + 1)) y) * u i j (X (i + 1)) y + (u i j (X (i + 1)) y - u (i + 1) j (X (i + 1)) y) * u' (i + 1) j (X (i + 1)) y))| ≤ 2 * M * ε
    grw [abs_neg, abs_add_le, abs_mul, abs_mul, j0, j1, a, d]; linarith
  --> i : ℕ;  hi : i < n;  j : ℕ;  hj : j < n;  y : ℝ;  hy : y ∈ cell X j;  k : ℕ
  --> hk : k = 0 ∧ k = i ∨ k = n ∧ k = i + 1  ⊢ |(-(u i j (X k) y * u' i j (X k) y))| ≤ 2 * M * ε
  · obtain ⟨-, a, -⟩ := h.good i hi j hj _ (g.ends (k := k) hi (by omega)) y hy
    --> a : |u i j (X k) y| ≤ M
    grw [abs_neg, abs_mul, a, h.wall i hi j hj y hy k hk]; /-> ⊢ M * ε ≤ 2 * M * ε -/ nlinarith

lemma Half.lip (h : Half n X m M ε u u' u'') (g : Grid n X) (M0 : 0 < M) (e0 : 0 < ε) {x z y : ℝ} (hx : x ∈ Icc (0 : ℝ) 1)
    (hz : z ∈ Icc (0 : ℝ) 1) (hy : y ∈ Icc (0 : ℝ) 1) (far : ∀ i ≤ n, n * ε / M < |x - X i|) :
    |u (idx n X x) (idx n X y) x y - u (idx n X z) (idx n X y) z y| ≤ 2 * M * |x - z| := by
  have one : ∀ i < n, ∀ x ∈ cell X i, ∀ z ∈ cell X i, |u i (idx n X y) x y - u i (idx n X y) z y| ≤ M * |x - z| := fun i hi x hx z hz =>
    (convex_Icc _ _).norm_image_sub_le_of_norm_hasDerivWithin_le (f := fun x => u i (idx n X y) x y)
      (fun x hx => (h.good i hi _ (g.lt y) x hx y (g.at hy)).2.2.2.1.hasDerivWithinAt) (fun x hx => (h.good i hi _ (g.lt y) x hx y (g.at hy)).2.2.1) hz hx
  have all : ∀ i k, i ≤ k → k < n → ∀ x ∈ cell X i, ∀ z ∈ cell X k, x ≤ z → |u i (idx n X y) x y - u k (idx n X y) z y| ≤ M * (z - x) + k * ε := by
    intro i k ik
    --> i k : ℕ;  ik : i ≤ k
    induction k, ik using Nat.le_induction with
    | base =>
      --> ⊢ i < n → ∀ x ∈ cell X i, ∀ z ∈ cell X i, x ≤ z → |u i (idx n X y) x y - u i (idx n X y) z y| ≤ M * (z - x) + ↑i * ε
      intro hi x hx z hz c
      --> hx✝ : x✝ ∈ Icc 0 1;  hz✝ : z✝ ∈ Icc 0 1;  far : ∀ i ≤ n, ↑n * ε / M < |x✝ - X i|;  hi : i < n
      --> hx : x ∈ cell X i;  hz : z ∈ cell X i;  c : x ≤ z
      grw [one i hi x hx z hz, abs_sub_comm, abs_of_nonneg (sub_nonneg.2 c)]
      --> ⊢ M * (z - x) ≤ M * (z - x) + ↑i * ε
      exact le_add_of_nonneg_right (by positivity)
    | succ k ik ih =>
      --> ih : k < n → ∀ x ∈ cell X i, ∀ z ∈ cell X k, x ≤ z → |u i (idx n X y) x y - u k (idx n X y) z y| ≤ M * (z - x) + ↑k * ε
      --> ⊢ k + 1 < n → ∀ x ∈ cell X i, ∀ z ∈ cell X (k + 1), x ≤ z → |u i (idx n X y) x y - u (k + 1) (idx n X y) z y| ≤ M * (z - x) + ↑(k + 1) * ε
      intro hk x hx z hz _
      --> hx✝ : x✝ ∈ Icc 0 1;  hz✝ : z✝ ∈ Icc 0 1;  far : ∀ i ≤ n, ↑n * ε / M < |x✝ - X i|;  hk : k + 1 < n
      --> hx : x ∈ cell X i;  hz : z ∈ cell X (k + 1);  a✝ : x ≤ z
      have a := ih (by omega) x hx _ (g.ends (by omega) (.inr rfl)) (hx.2.trans (g.mono (by omega) hk.le))
      --> a : |u i (idx n X y) x y - u k (idx n X y) (X (k + 1)) y| ≤ M * (X (k + 1) - x) + ↑k * ε
      have b := (h.jump k hk _ (g.lt y) y (g.at hy)).1
      --> b : |u k (idx n X y) (X (k + 1)) y - u (k + 1) (idx n X y) (X (k + 1)) y| ≤ ε
      have c := one _ hk z hz _ (g.ends hk (.inl rfl))
      --> c : |u (k + 1) (idx n X y) z y - u (k + 1) (idx n X y) (X (k + 1)) y| ≤ M * |z - X (k + 1)|
      rw [abs_of_nonneg (sub_nonneg.2 hz.1)] at c
      --> c : |u (k + 1) (idx n X y) z y - u (k + 1) (idx n X y) (X (k + 1)) y| ≤ M * (z - X (k + 1))
      rw [abs_le] at *; push_cast
      --> a : -(M * (X (k + 1) - x) + ↑k * ε) ≤ … ∧ u i (idx n X y) x y - u k (idx n X y) (X (k + 1)) y ≤ M * (X (k + 1) - x) + ↑k * ε
      --> b : -ε ≤ … ∧ u k (idx n X y) (X (k + 1)) y - u (k + 1) (idx n X y) (X (k + 1)) y ≤ ε
      --> c : -(M * (z - X (k + 1))) ≤ … ∧ u (k + 1) (idx n X y) z y - u (k + 1) (idx n X y) (X (k + 1)) y ≤ M * (z - X (k + 1))
      --> ⊢ -(M * (z - x) + (↑k + 1) * ε) ≤ … ∧ u i (idx n X y) x y - u (k + 1) (idx n X y) z y ≤ M * (z - x) + (↑k + 1) * ε
      constructor <;> linarith [a.1, a.2, b.1, b.2, c.1, c.2]
  have ax := g.at hx
  --> ax : x ∈ cell X (idx n X x)
  have az := g.at hz
  --> az : z ∈ cell X (idx n X z)
  simp only [div_lt_iff₀ M0] at far
  --> far : ∀ i ≤ n, ↑n * ε < |x - X i| * M
  rcases lt_trichotomy (idx n X x) (idx n X z) with c | c | c
  --> c : idx n X x < idx n X z
  · have p := ax.2.trans (g.mono c (g.lt z).le)
    --> p : x ≤ X (idx n X z)
    have q := far _ (g.lt z).le
    --> q : ↑n * ε < |x - X (idx n X z)| * M
    grw [all _ _ c.le (g.lt z) x ax z az (p.trans az.1), (g.lt z).le]
    --> ⊢ M * (z - x) + ↑n * ε ≤ 2 * M * |x - z|
    rw [abs_of_nonpos (by linarith [az.1])] at q ⊢
    --> q : ↑n * ε < -(x - X (idx n X z)) * M  ⊢ M * (z - x) + ↑n * ε ≤ 2 * M * -(x - z)
    nlinarith [az.1]
  --> c : idx n X x = idx n X z
  · rw [c] at ax ⊢
    --> ax : x ∈ cell X (idx n X z)
    --> ⊢ |u (idx n X z) (idx n X y) x y - u (idx n X z) (idx n X y) z y| ≤ 2 * M * |x - z|
    nlinarith [one _ (g.lt z) x ax z az, abs_nonneg (x - z)]
  --> c : idx n X z < idx n X x
  · have p := az.2.trans (g.mono c (g.lt x).le)
    --> p : z ≤ X (idx n X x)
    have q := far _ (g.lt x).le
    --> q : ↑n * ε < |x - X (idx n X x)| * M
    grw [abs_sub_comm, all _ _ c.le (g.lt x) z az x ax (p.trans ax.1), (g.lt x).le]
    --> ⊢ M * (x - z) + ↑n * ε ≤ 2 * M * |x - z|
    rw [abs_of_nonneg (by linarith [ax.1])] at q ⊢
    --> q : ↑n * ε < (x - X (idx n X x)) * M  ⊢ M * (x - z) + ↑n * ε ≤ 2 * M * (x - z)
    nlinarith

structure Cert (n : ℕ) (X : ℕ → ℝ) (m M ε S : ℝ) (V : Fn) (u u' u'' v v' v'' : ℕ → ℕ → Fn) : Prop where
  grid : Grid n X
  m0 : 0 < m
  e0 : 0 < ε
  nice : Nice V
  size : ∀ x y, |V x y| ≤ S
  hu : Half n X m M ε u u' u''
  hv : Half n X m M ε v v' v''
  solves : ∀ i < n, ∀ j < n, ∀ x ∈ cell X i, ∀ y ∈ cell X j,
    v j i y x = u i j x y ∧ |u'' i j x y + v'' j i y x - V x y * u i j x y| ≤ ε

lemma box_mono {f g : Fn} (hf : Nice f) (hg : Nice g) (h : ∀ x ∈ Icc (0 : ℝ) 1, ∀ y ∈ Icc (0 : ℝ) 1, f x y ≤ g x y) :
    box f 0 0 ≤ box g 0 0 :=
  strip_mono hf hg (by simp) fun x hx y hy => h x (Ioo_subset_Icc_self (by simpa using hx)) y (Ioo_subset_Icc_self (by simpa using hy))

theorem Cert.lower {S Δ : ℝ} {V} (c : Cert n X m M ε S V u u' u'' v v' v'') (hΔ : 2 * (n + 1) * M * ε / m ^ 2 * (S + 5) ≤ Δ) :
    Neu (fun x y => V x y + Δ) 0 0 := by
  obtain ⟨g, m0, e0, hV, hS, hu, hv, solves⟩ := c
  --> g : Grid n X;  m0 : 0 < m;  e0 : 0 < ε;  hV : Nice V;  hS : ∀ (x y : ℝ), |V x y| ≤ S
  --> hu : Half n X m M ε u u' u'';  hv : Half n X m M ε v v' v''
  --> solves : ∀ i < n, ∀ j < n, ∀ x ∈ cell X i, ∀ y ∈ cell X j, v j i y x = u i j x y ∧ |u'' i j x y + v'' j i y x - V x y * u i j x y| ≤ ε
  intro K ψ hψ
  --> K : NNReal;  ψ : Fn;  hψ : Lip K ψ  ⊢ 0 ≤ box (dens (fun x y => V x y + Δ) ψ) 0 0
  obtain ⟨A, nA, pA, eA⟩ := (hu.quot g m0 e0).ineq g hψ
  --> A : Fn;  nA : Nice A;  pA : 0 ≤ box A 0 0
  --> eA : ∀ x ∈ Icc 0 1, ∀ y ∈ Icc 0 1, A x y = (u'' (idx n X x) (idx n X y) x y / u (idx n X x) (idx n X y) x y - (u' (idx n X x) (idx n X y) x y / u (idx n X x) (idx n X y) x y) ^ 2) * ψ x y ^ 2 + u' (idx n X x) (idx n X y) x y / u (idx n X x) (idx n X y) x y * (2 * ψ x y * dx ψ x y) + (↑n + 1) * (2 * M * ε / m ^ 2) * (ψ x y ^ 2 + (ψ x y ^ 2 + dx ψ x y ^ 2))
  obtain ⟨B, nB, pB, eB⟩ := (hv.quot g m0 e0).ineq g hψ.swap
  --> B : Fn;  nB : Nice B;  pB : 0 ≤ box B 0 0
  --> eB : ∀ x ∈ Icc 0 1, ∀ y ∈ Icc 0 1, B x y = (v'' (idx n X x) (idx n X y) x y / v (idx n X x) (idx n X y) x y - (v' (idx n X x) (idx n X y) x y / v (idx n X x) (idx n X y) x y) ^ 2) * ψ y x ^ 2 + v' (idx n X x) (idx n X y) x y / v (idx n X x) (idx n X y) x y * (2 * ψ y x * dx (fun x y => ψ y x) x y) + (↑n + 1) * (2 * M * ε / m ^ 2) * (ψ y x ^ 2 + (ψ y x ^ 2 + dx (fun x y => ψ y x) x y ^ 2))
  have mM := hu.le g
  --> mM : m ≤ M
  have d1 : ε ≤ (n + 1) * (2 * M * ε / m ^ 2) * m := by field_simp; /-> ⊢ m ≤ (↑n + 1) * 2 * M -/ nlinarith [n.cast_nonneg (α := ℝ)]
  rw [show 2 * (n + 1) * M * ε / m ^ 2 = (n + 1) * (2 * M * ε / m ^ 2) by ring] at hΔ
  --> hΔ : (↑n + 1) * (2 * M * ε / m ^ 2) * (S + 5) ≤ Δ
  generalize (n + 1) * (2 * M * ε / m ^ 2) = δ at *
  --> δ : ℝ;  hΔ : δ * (S + 5) ≤ Δ;  eA : ∀ x ∈ Icc 0 1, ∀ y ∈ Icc 0 1, A x y = … + δ * …
  --> eB : ∀ x ∈ Icc 0 1, ∀ y ∈ Icc 0 1, B x y = … + δ * …;  d1 : ε ≤ δ * m
  have d0 : 0 < δ := by nlinarith
  have key := box_mono (nA.add nB.swap) ((nice_const (1 + δ)).mul (hψ.dens (hV.add (nice_const Δ)))) fun x hx y hy => by
    --> x : ℝ;  hx : x ∈ Icc 0 1;  y : ℝ;  hy : y ∈ Icc 0 1
    --> ⊢ A x y + B y x ≤ (1 + δ) * dens (fun x y => V x y + Δ) ψ x y
    obtain ⟨e, r⟩ := solves _ (g.lt x) _ (g.lt y) x (g.at hx) y (g.at hy)
    --> e : v (idx n X y) (idx n X x) y x = u (idx n X x) (idx n X y) x y
    --> r : |u'' (idx n X x) (idx n X y) x y + v'' (idx n X y) (idx n X x) y x - V x y * u (idx n X x) (idx n X y) x y| ≤ ε
    have lo := (hu.good _ (g.lt x) _ (g.lt y) x (g.at hx) y (g.at hy)).1
    --> lo : m ≤ u (idx n X x) (idx n X y) x y
    rw [eA x hx y hy, eB y hy x hx, e, dens, show dx (fun x y => ψ y x) y x = dy ψ x y from rfl]
    generalize u (idx n X x) (idx n X y) x y = U at *
    --> U : ℝ;  e : v (idx n X y) (idx n X x) y x = U
    --> r : |u'' (idx n X x) (idx n X y) x y + v'' (idx n X y) (idx n X x) y x - V x y * U| ≤ ε;  lo : m ≤ U
    --> ⊢ (long)
    generalize u'' (idx n X x) (idx n X y) x y = a at *
    --> a : ℝ;  r : |a + v'' (idx n X y) (idx n X x) y x - V x y * U| ≤ ε  ⊢ (long)
    generalize v'' (idx n X y) (idx n X x) y x = b at *
    --> b : ℝ;  r : |a + b - V x y * U| ≤ ε
    --> ⊢ (a / U - (u' (idx n X x) (idx n X y) x y / U) ^ 2) * ψ x y ^ 2 + u' (idx n X x) (idx n X y) x y / U * (2 * ψ x y * dx ψ x y) + δ * (ψ x y ^ 2 + (ψ x y ^ 2 + dx ψ x y ^ 2)) + ((b / U - (v' (idx n X y) (idx n X x) y x / U) ^ 2) * ψ x y ^ 2 + v' (idx n X y) (idx n X x) y x / U * (2 * ψ x y * dy ψ x y) + δ * (ψ x y ^ 2 + (ψ x y ^ 2 + dy ψ x y ^ 2))) ≤ (1 + δ) * (dx ψ x y ^ 2 + dy ψ x y ^ 2 + (V x y + Δ) * ψ x y ^ 2)
    generalize u' (idx n X x) (idx n X y) x y / U = p
    --> p : ℝ  ⊢ (a / U - p ^ 2) * ψ x y ^ 2 + p * (2 * ψ x y * dx ψ x y) + … + … ≤ …
    generalize v' (idx n X y) (idx n X x) y x / U = q
    --> q : ℝ  ⊢ … + ((b / U - q ^ 2) * ψ x y ^ 2 + q * (2 * ψ x y * dy ψ x y) + …) ≤ …
    have h1 : a / U + b / U ≤ V x y + δ := by
      rw [← add_div, div_le_iff₀ (m0.trans_le lo)]; /-> ⊢ a + b ≤ (V x y + δ) * U -/ nlinarith [(abs_le.1 r).2]
    have S0 := (abs_nonneg _).trans (hS x y)
    --> S0 : 0 ≤ S
    have D0 : 0 ≤ Δ := le_trans (by positivity) hΔ
    have h2 : a / U + b / U + 4 * δ ≤ (1 + δ) * (V x y + Δ) := by nlinarith [(abs_le.1 (hS x y)).1, mul_nonneg d0.le D0]
    linarith [mul_le_mul_of_nonneg_right h2 (sq_nonneg (ψ x y)), sq_nonneg (dx ψ x y - p * ψ x y), sq_nonneg (dy ψ x y - q * ψ x y)]
  --> key : box (fun x y => A x y + B y x) 0 0 ≤ box (fun x y => (1 + δ) * dens (fun x y => V x y + Δ) ψ x y) 0 0
  rw [box_add nA nB.swap, box_swap nB] at key
  --> key : box A 0 0 + box B 0 0 ≤ box (fun x y => (1 + δ) * dens (fun x y => V x y + Δ) ψ x y) 0 0
  have := (add_nonneg pA pB).trans key
  --> this : 0 ≤ box (fun x y => (1 + δ) * dens (fun x y => V x y + Δ) ψ x y) 0 0
  simp only [box, strip, intervalIntegral.integral_const_mul] at this
  --> this : 0 ≤ (1 + δ) * ∫ (x : ℝ) (x_1 : ℝ) in 0..0 + 1, dens (fun x y => V x y + Δ) ψ x_1 x
  exact nonneg_of_mul_nonneg_right this (by positivity)

theorem Cert.upper {S Δ : ℝ} {V} (c : Cert n X m M ε S V u u' u'' v v' v'') (hΔ : (n + 1) ^ 2 * M * ε / m ^ 2 * (8 * S + 134) ≤ Δ) :
    ∃ K φ, Lip K φ ∧ (∀ x y, 0 ≤ φ x y ∧ φ x y ≤ M) ∧ M ≤ K ∧ box (dens (fun x y => V x y + -Δ) φ) 0 0 < 0 := by
  obtain ⟨g, m0, e0, hV, hS, hu, hv, solves⟩ := c
  --> g : Grid n X;  m0 : 0 < m;  e0 : 0 < ε;  hV : Nice V;  hS : ∀ (x y : ℝ), |V x y| ≤ S
  --> hu : Half n X m M ε u u' u'';  hv : Half n X m M ε v v' v''
  --> solves : ∀ i < n, ∀ j < n, ∀ x ∈ cell X i, ∀ y ∈ cell X j, v j i y x = u i j x y ∧ |u'' i j x y + v'' j i y x - V x y * u i j x y| ≤ ε
  have mM := hu.le g
  --> mM : m ≤ M
  have M0 := m0.trans_le mM
  --> M0 : 0 < M
  have S0 := (abs_nonneg _).trans (hS 0 0)
  --> S0 : 0 ≤ S
  have D0 : 0 ≤ Δ := le_trans (by positivity) hΔ
  have sol := fun x hx y hy => solves _ (g.lt x) _ (g.lt y) x (g.at hx) y (g.at hy)
  --> sol : ∀ x ∈ Icc 0 1, ∀ y ∈ Icc 0 1, v (idx n X y) (idx n X x) y x = u (idx n X x) (idx n X y) x y ∧ |u'' (idx n X x) (idx n X y) x y + v'' (idx n X y) (idx n X x) y x - V x y * u (idx n X x) (idx n X y) x y| ≤ ε
  obtain ⟨bad, closed, far, vol⟩ : ∃ bad : Set ℝ, IsClosed bad ∧ (∀ x ∉ bad, ∀ i ≤ n, n * ε / M < |x - X i|) ∧
      ∫ x in (0 : ℝ)..1, bad.indicator 1 x ≤ (n + 1) * (2 * (n * ε / M)) := by
    have cp := (Finset.range (n + 1)).isCompact_biUnion fun i _ => isCompact_closedBall (X i) (n * ε / M)
    --> cp : IsCompact (⋃ i ∈ Finset.range (n + 1), Metric.closedBall (X i) (↑n * ε / M))
    refine ⟨_, cp.isClosed, fun x hx => by simpa [Real.dist_eq] using hx, ?_⟩
    --> ⊢ ∫ (x : ℝ) in 0..1, (⋃ i ∈ Finset.range (n + 1), Metric.closedBall (X i) (↑n * ε / M)).indicator 1 x ≤ (↑n + 1) * (2 * (↑n * ε / M))
    rw [intervalIntegral.integral_of_le zero_le_one, integral_indicator_one cp.measurableSet, measureReal_restrict_apply cp.measurableSet]
    --> ⊢ volume.real (… ∩ Ioc 0 1) ≤ (↑n + 1) * (2 * (↑n * ε / M))
    refine (measureReal_mono inter_subset_left cp.measure_lt_top.ne).trans ((measureReal_biUnion_finset_le _ _).trans ?_)
    --> ⊢ ∑ p ∈ Finset.range (n + 1), volume.real (Metric.closedBall (X p) (↑n * ε / M)) ≤ (↑n + 1) * (2 * (↑n * ε / M))
    simp [Real.volume_real_closedBall (show 0 ≤ n * ε / M by positivity)]
  obtain ⟨K, hK⟩ : ∃ K : NNReal, (K : ℝ) = 4 * M := ⟨⟨4 * M, by positivity⟩, rfl⟩
  have l : LipschitzOnWith K (fun p : ℝ × ℝ => u (idx n X p.1) (idx n X p.2) p.1 p.2) ((Icc 0 1 \ bad) ×ˢ (Icc 0 1 \ bad)) := by
    refine LipschitzOnWith.of_dist_le_mul fun ⟨x, y⟩ ⟨hx, hy⟩ ⟨z, w⟩ ⟨hz, hw⟩ => ?_
    --> x✝³ x✝² : ℝ × ℝ;  x y : ℝ;  x✝¹ : (x, y) ∈ (Icc 0 1 \ bad) ×ˢ (Icc 0 1 \ bad)
    --> hx : (x, y).1 ∈ Icc 0 1 \ bad;  hy : (x, y).2 ∈ Icc 0 1 \ bad;  z w : ℝ
    --> x✝ : (z, w) ∈ (Icc 0 1 \ bad) ×ˢ (Icc 0 1 \ bad);  hz : (z, w).1 ∈ Icc 0 1 \ bad
    --> hw : (z, w).2 ∈ Icc 0 1 \ bad
    --> ⊢ dist (u (idx n X (x, y).1) (idx n X (x, y).2) (x, y).1 (x, y).2) (u (idx n X (z, w).1) (idx n X (z, w).2) (z, w).1 (z, w).2) ≤ ↑K * dist (x, y) (z, w)
    have a := hu.lip g M0 e0 hx.1 hz.1 hy.1 (far _ hx.2)
    --> a : |u (idx n X (x, y).1) (idx n X (x, y).2) (x, y).1 (x, y).2 - u (idx n X (z, w).1) (idx n X (x, y).2) (z, w).1 (x, y).2| ≤ 2 * M * |(x, y).1 - (z, w).1|
    have b := hv.lip g M0 e0 hy.1 hw.1 hz.1 (far _ hy.2)
    --> b : |v (idx n X (x, y).2) (idx n X (z, w).1) (x, y).2 (z, w).1 - v (idx n X (z, w).2) (idx n X (z, w).1) (z, w).2 (z, w).1| ≤ 2 * M * |(x, y).2 - (z, w).2|
    rw [(sol _ hz.1 _ hy.1).1, (sol _ hz.1 _ hw.1).1] at b
    --> b : |u (idx n X (z, w).1) (idx n X (x, y).2) (z, w).1 (x, y).2 - u (idx n X (z, w).1) (idx n X (z, w).2) (z, w).1 (z, w).2| ≤ 2 * M * |(x, y).2 - (z, w).2|
    simp only [Prod.dist_eq, Real.dist_eq, hK] at a b ⊢
    --> a : |u (idx n X x) (idx n X y) x y - u (idx n X z) (idx n X y) z y| ≤ 2 * M * |x - z|
    --> b : |u (idx n X z) (idx n X y) z y - u (idx n X z) (idx n X w) z w| ≤ 2 * M * |y - w|
    --> ⊢ |u (idx n X x) (idx n X y) x y - u (idx n X z) (idx n X w) z w| ≤ 4 * M * max |x - z| |y - w|
    grw [abs_sub_le _ (u (idx n X z) (idx n X y) z y), a, b]
    --> ⊢ 2 * M * |x - z| + 2 * M * |y - w| ≤ 4 * M * max |x - z| |y - w|
    nlinarith [le_max_left |x - z| |y - w|, le_max_right |x - z| |y - w|]
  obtain ⟨φ, hφ, rng, eq⟩ : ∃ φ, Lip K φ ∧ (∀ x y, m ≤ φ x y ∧ φ x y ≤ M) ∧
      ∀ x ∈ Icc 0 1 \ bad, ∀ y ∈ Icc 0 1 \ bad, φ x y = u (idx n X x) (idx n X y) x y := by
    obtain ⟨f, lf, ef⟩ := l.extend_real
    --> f : ℝ × ℝ → ℝ;  lf : LipschitzWith K f
    --> ef : EqOn (fun p => u (idx n X p.1) (idx n X p.2) p.1 p.2) f ((Icc 0 1 \ bad) ×ˢ (Icc 0 1 \ bad))
    refine ⟨_, lip_of_joint ((lf.min_const M).max_const m), fun x y => ⟨le_max_right _ _, max_le (min_le_right _ _) mM⟩, fun x hx y hy => ?_⟩
    --> x : ℝ;  hx : x ∈ Icc 0 1 \ bad;  y : ℝ;  hy : y ∈ Icc 0 1 \ bad
    --> ⊢ max (min (f (x, y)) M) m = u (idx n X x) (idx n X y) x y
    obtain ⟨a, b, -⟩ := hu.good _ (g.lt x) _ (g.lt y) x (g.at hx.1) y (g.at hy.1)
    --> a : m ≤ u (idx n X x) (idx n X y) x y;  b : |u (idx n X x) (idx n X y) x y| ≤ M
    simp only [← ef (x := (x, y)) ⟨hx, hy⟩, min_eq_left ((le_abs_self _).trans b), max_eq_left a]
  have der : ∀ {u u' u'' φ}, Half n X m M ε u u' u'' → (∀ x ∈ Icc 0 1 \ bad, ∀ y ∈ Icc 0 1 \ bad, φ x y = u (idx n X x) (idx n X y) x y) →
      ∀ x ∈ Icc 0 1 \ bad, ∀ y ∈ Icc 0 1 \ bad, dx φ x y = u' (idx n X x) (idx n X y) x y := by
    intro u u' u'' φ hu eq x hx y hy
    --> hu✝ : Half n X m M ε u✝ u'✝ u''✝
    --> solves : ∀ i < n, ∀ j < n, ∀ x ∈ cell X i, ∀ y ∈ cell X j, v j i y x = u✝ i j x y ∧ |u''✝ i j x y + v'' j i y x - V x y * u✝ i j x y| ≤ ε
    --> sol : ∀ x ∈ Icc 0 1, ∀ y ∈ Icc 0 1, v (idx n X y) (idx n X x) y x = u✝ (idx n X x) (idx n X y) x y ∧ |u''✝ (idx n X x) (idx n X y) x y + v'' (idx n X y) (idx n X x) y x - V x y * u✝ (idx n X x) (idx n X y) x y| ≤ ε
    --> l : LipschitzOnWith K (fun p => u✝ (idx n X p.1) (idx n X p.2) p.1 p.2) ((Icc 0 1 \ bad) ×ˢ (Icc 0 1 \ bad))
    --> hφ : Lip K φ✝;  rng : ∀ (x y : ℝ), m ≤ φ✝ x y ∧ φ✝ x y ≤ M
    --> eq✝ : ∀ x ∈ Icc 0 1 \ bad, ∀ y ∈ Icc 0 1 \ bad, φ✝ x y = u✝ (idx n X x) (idx n X y) x y;  x : ℝ
    --> hx : x ∈ Icc 0 1 \ bad;  y : ℝ;  hy : y ∈ Icc 0 1 \ bad
    refine ((hu.good _ (g.lt x) _ (g.lt y) x (g.at hx.1) y (g.at hy.1)).2.2.2.1.congr_of_eventuallyEq ?_).deriv
    --> ⊢ (fun t => φ t y) =ᶠ[𝓝 x] fun x_1 => u (idx n X x) (idx n X y) x_1 y
    have ne : ∀ i ≤ n, x ≠ X i := fun i hi => sub_ne_zero.1 (abs_pos.1 (lt_of_le_of_lt (by positivity) (far x hx.2 i hi)))
    filter_upwards [closed.compl_mem_nhds hx.2, Ioo_mem_nhds ((g.at hx.1).1.lt_of_ne' (ne _ (g.lt x).le)) ((g.at hx.1).2.lt_of_ne (ne _ (g.lt x)))] with t a b
    --> t : ℝ;  a : t ∈ badᶜ;  b : t ∈ Ioo (X (idx n X x)) (X (idx n X x + 1))
    --> ⊢ φ t y = u (idx n X x) (idx n X y) t y
    rw [eq t ⟨g.sub (g.lt x) (Ioo_subset_Icc_self b), a⟩ y hy, g.idx_eq (g.lt x) b]
  refine ⟨K, φ, hφ, fun x y => ⟨m0.le.trans (rng x y).1, (rng x y).2⟩, by linarith, ?_⟩
  --> ⊢ box (dens (fun x y => V x y + -Δ) φ) 0 0 < 0
  have l1 : Lip 0 fun _ _ => 1 := ⟨fun _ => .const _, fun _ => .const _⟩
  --> l1 : Lip 0 fun x x_1 => 1
  obtain ⟨A, nA, pA, eA⟩ := (hu.prod g m0 e0).ineq g l1
  --> A : Fn;  nA : Nice A;  pA : 0 ≤ box A 0 0
  --> eA : ∀ x ∈ Icc 0 1, ∀ y ∈ Icc 0 1, A x y = -(u' (idx n X x) (idx n X y) x y * u' (idx n X x) (idx n X y) x y + u (idx n X x) (idx n X y) x y * u'' (idx n X x) (idx n X y) x y) * 1 ^ 2 + -(u (idx n X x) (idx n X y) x y * u' (idx n X x) (idx n X y) x y) * (2 * 1 * dx (fun x x_1 => 1) x y) + (↑n + 1) * (2 * M * ε) * (1 ^ 2 + (1 ^ 2 + dx (fun x x_1 => 1) x y ^ 2))
  obtain ⟨B, nB, pB, eB⟩ := (hv.prod g m0 e0).ineq g l1
  --> B : Fn;  nB : Nice B;  pB : 0 ≤ box B 0 0
  --> eB : ∀ x ∈ Icc 0 1, ∀ y ∈ Icc 0 1, B x y = -(v' (idx n X x) (idx n X y) x y * v' (idx n X x) (idx n X y) x y + v (idx n X x) (idx n X y) x y * v'' (idx n X x) (idx n X y) x y) * 1 ^ 2 + -(v (idx n X x) (idx n X y) x y * v' (idx n X x) (idx n X y) x y) * (2 * 1 * dx (fun x x_1 => 1) x y) + (↑n + 1) * (2 * M * ε) * (1 ^ 2 + (1 ^ 2 + dx (fun x x_1 => 1) x y ^ 2))
  simp only [dx, deriv_const] at eA eB
  --> eA : ∀ x ∈ Icc 0 1, ∀ y ∈ Icc 0 1, A x y = … + … * (2 * 1 * 0) + (↑n + 1) * (2 * M * ε) * (1 ^ 2 + (1 ^ 2 + 0 ^ 2))
  --> eB : ∀ x ∈ Icc 0 1, ∀ y ∈ Icc 0 1, B x y = … + … * (2 * 1 * 0) + (↑n + 1) * (2 * M * ε) * (1 ^ 2 + (1 ^ 2 + 0 ^ 2))
  have nI : Nice fun x _ => (32 + 2 * S) * M ^ 2 * bad.indicator 1 x := (nice_const _).mul
    ⟨(measurable_one.indicator closed.measurableSet).comp measurable_fst, fun _ => ⟨1, fun x _ _ _ => by by_cases h : x ∈ bad <;> simp [h]⟩⟩
  --> nI : Nice fun x x_1 => (32 + 2 * S) * M ^ 2 * bad.indicator 1 x
  have nD := hφ.dens (hV.add (nice_const (-Δ)))
  --> nD : Nice (dens (fun x y => V x y + -Δ) φ)
  have key := box_mono (nD.add (nA.add nB.swap)) ((nice_const ((8 * n + 9) * M * ε - Δ * m ^ 2)).add (nI.add nI.swap)) fun x hx y hy => by
    --> x : ℝ;  hx : x ∈ Icc 0 1;  y : ℝ;  hy : y ∈ Icc 0 1
    --> ⊢ dens (fun x y => V x y + -Δ) φ x y + (A x y + B y x) ≤ (8 * ↑n + 9) * M * ε - Δ * m ^ 2 + ((32 + 2 * S) * M ^ 2 * bad.indicator 1 x + (32 + 2 * S) * M ^ 2 * bad.indicator 1 y)
    obtain ⟨e, r⟩ := sol x hx y hy
    --> e : v (idx n X y) (idx n X x) y x = u (idx n X x) (idx n X y) x y
    --> r : |u'' (idx n X x) (idx n X y) x y + v'' (idx n X y) (idx n X x) y x - V x y * u (idx n X x) (idx n X y) x y| ≤ ε
    have hi := (hu.good _ (g.lt x) _ (g.lt y) x (g.at hx) y (g.at hy)).2.1
    --> hi : |u (idx n X x) (idx n X y) x y| ≤ M
    have r' := (abs_le.1 ((abs_mul _ _).trans_le (mul_le_mul hi r (abs_nonneg _) M0.le))).1
    --> r' : -(M * ε) ≤ u (idx n X x) (idx n X y) x y * (u'' (idx n X x) (idx n X y) x y + v'' (idx n X y) (idx n X x) y x - V x y * u (idx n X x) (idx n X y) x y)
    obtain ⟨p1, p2⟩ := rng x y
    --> p1 : m ≤ φ x y;  p2 : φ x y ≤ M
    have p0 := m0.le.trans p1
    --> p0 : 0 ≤ φ x y
    have p3 : Δ * m ^ 2 ≤ Δ * φ x y ^ 2 := by gcongr
    rw [eA x hx y hy, eB y hy x hx, e, dens]
    by_cases h : x ∈ bad ∨ y ∈ bad
    --> h : x ∈ bad ∨ y ∈ bad  ⊢ (long)
    · have i : (1 : ℝ) ≤ bad.indicator 1 x + bad.indicator 1 y := by
        by_cases a : x ∈ bad <;> by_cases b : y ∈ bad <;> simp [a, b] at h ⊢
      have i' := mul_le_mul_of_nonneg_left i (show 0 ≤ (32 + 2 * S) * M ^ 2 by positivity)
      --> i' : (32 + 2 * S) * M ^ 2 * 1 ≤ (32 + 2 * S) * M ^ 2 * (bad.indicator 1 x + bad.indicator 1 y)
      --> ⊢ (long)
      have b1 : dx φ x y ^ 2 ≤ (4 * M) ^ 2 := by grw [← sq_abs, hφ.dx_le, hK]
      have b2 : dy φ x y ^ 2 ≤ (4 * M) ^ 2 := by grw [← sq_abs, hφ.dy_le, hK]
      have b3 : ∀ t, |t| ≤ M → |V x y * t ^ 2| ≤ S * M ^ 2 := fun t ht => by grw [abs_mul, abs_pow, hS, ht]
      linarith [(abs_le.1 (b3 _ hi)).1, (abs_le.1 (b3 _ ((abs_of_nonneg p0).trans_le p2))).2,
        mul_self_nonneg (u' (idx n X x) (idx n X y) x y), mul_self_nonneg (v' (idx n X y) (idx n X x) y x)]
    --> h : ¬(x ∈ bad ∨ y ∈ bad)  ⊢ (long)
    · obtain ⟨a, b⟩ := not_or.1 h
      --> a : x ∉ bad;  b : y ∉ bad  ⊢ (long)
      have d2 : dy φ x y = _ := der (φ := fun x y => φ y x) hv (fun x hx y hy => (eq y hy x hx).trans (sol y hy.1 x hx.1).1.symm) y ⟨hy, b⟩ x ⟨hx, a⟩
      --> d2 : dy φ x y = v' (idx n X y) (idx n X x) y x  ⊢ (long)
      rw [der hu eq x ⟨hx, a⟩ y ⟨hy, b⟩, d2, indicator_of_notMem a, indicator_of_notMem b]
      rw [eq x ⟨hx, a⟩ y ⟨hy, b⟩] at p3 ⊢
      --> p3 : Δ * m ^ 2 ≤ Δ * u (idx n X x) (idx n X y) x y ^ 2  ⊢ (long)
      linarith
  --> key : box (fun x y => dens (fun x y => V x y + -Δ) φ x y + (A x y + B y x)) 0 0 ≤ box (fun x y => (8 * ↑n + 9) * M * ε - Δ * m ^ 2 + ((32 + 2 * S) * M ^ 2 * bad.indicator 1 x + (32 + 2 * S) * M ^ 2 * bad.indicator 1 y)) 0 0
  rw [box_add nD (nA.add nB.swap), box_add nA nB.swap, box_swap nB, box_add (nice_const _) (nI.add nI.swap), box_add nI nI.swap, box_swap nI] at key
  --> key : box (dens (fun x y => V x y + -Δ) φ) 0 0 + (box A 0 0 + box B 0 0) ≤ box (fun x x_1 => (8 * ↑n + 9) * M * ε - Δ * m ^ 2) 0 0 + (box (fun x x_1 => …) 0 0 + box (fun x x_1 => (32 + 2 * S) * M ^ 2 * bad.indicator 1 x) 0 0)
  have b1 : ∀ c, box (fun _ _ => c) 0 0 = c := by simp [box, strip]
  --> b1 : ∀ (c : ℝ), box (fun x x_1 => c) 0 0 = c
  have b2 : box (fun x _ => (32 + 2 * S) * M ^ 2 * bad.indicator 1 x) 0 0 ≤ (32 + 2 * S) * M * (n + 1) * 2 * n * ε := by
    simp only [box, strip, intervalIntegral.integral_const, zero_add, sub_zero, one_smul]
    --> ⊢ ∫ (x : ℝ) in 0..1, (32 + 2 * S) * M ^ 2 * bad.indicator 1 x ≤ (32 + 2 * S) * M * (↑n + 1) * 2 * ↑n * ε
    grw [intervalIntegral.integral_const_mul, vol]
    --> ⊢ (32 + 2 * S) * M ^ 2 * ((↑n + 1) * (2 * (↑n * ε / M))) ≤ (32 + 2 * S) * M * (↑n + 1) * 2 * ↑n * ε
    apply le_of_eq; /-> ⊢ (32 + 2 * S) * M ^ 2 * ((↑n + 1) * (2 * (↑n * ε / M))) = (32 + 2 * S) * M * (↑n + 1) * 2 * ↑n * ε -/ field_simp
  --> b2 : box (fun x x_1 => (32 + 2 * S) * M ^ 2 * bad.indicator 1 x) 0 0 ≤ (32 + 2 * S) * M * (↑n + 1) * 2 * ↑n * ε
  rw [b1] at key
  --> key : … ≤ (8 * ↑n + 9) * M * ε - Δ * m ^ 2 + …
  rw [div_mul_eq_mul_div, div_le_iff₀ (by positivity)] at hΔ
  --> hΔ : (↑n + 1) ^ 2 * M * ε * (8 * S + 134) ≤ Δ * m ^ 2
  have : 0 < M * ε * (8 * S * (n + 1) + 6 * n ^ 2 + 132 * n + 125) := by positivity
  linarith

end RDM
end

/-! ## Finite sums of `w^a conj(w)^b log(γ w)^k / k!` -/
noncomputable section
namespace RDM
open Finset Filter Topology ComplexConjugate
open Complex (I)

abbrev Coef := ℕ → ℕ → ℕ → ℂ

def lg (L : ℂ) (k : ℕ) : ℂ := L ^ k / k.factorial
def hol (γ : ℂ) (k a : ℕ) (w : ℂ) : ℂ := w ^ a * lg (Complex.log (γ * w)) k
def hol' (γ : ℂ) (k a : ℕ) (w : ℂ) : ℂ := a * hol γ k (a - 1) w + if 1 ≤ k ∧ 1 ≤ a then hol γ (k - 1) (a - 1) w else 0
def term (γ w : ℂ) (k a b : ℕ) : ℂ := hol γ k a w * conj w ^ b
def U (γ : ℂ) (c : Coef) (w : ℂ) : ℂ := ∑' i : ℕ × ℕ × ℕ, c i.1 i.2.1 i.2.2 * term γ w i.1 i.2.1 i.2.2
def Rep (γ w : ℂ) (c : Coef) (v : ℂ) : Prop := HasSum (fun i : ℕ × ℕ × ℕ => c i.1 i.2.1 i.2.2 * term γ w i.1 i.2.1 i.2.2) v
def Tot (c : Coef) (K N B : ℕ) : Prop := ∀ k a b, ¬(k < K ∧ a + b < N ∧ b < B) → c k a b = 0
def Db (c : Coef) : Coef := fun k a b => (b + 1) * c k a (b + 1)
/-- The derivative in the direction `v`. -/
def Dv (v : ℂ) (c : Coef) : Coef := fun k a b => v * ((a + 1) * c k (a + 1) b + c (k + 1) (a + 1) b) + conj v * Db c k a b
def wt (r : ℝ) (k : ℕ) : ℝ := if k = 0 then 1 else if k = 1 then 5 - Real.log r else 55 / r

variable {γ w : ℂ} {c : Coef} {K N B : ℕ} {r : ℝ}

lemma hasSum_box {E} [AddCommMonoid E] [TopologicalSpace E] (f : ℕ → ℕ → ℕ → E) (h : ∀ k a b, ¬(k < K ∧ a < N ∧ b < B) → f k a b = 0) :
    HasSum (fun i : ℕ × ℕ × ℕ => f i.1 i.2.1 i.2.2) (∑ k ∈ range K, ∑ a ∈ range N, ∑ b ∈ range B, f k a b) := by
  have : HasSum _ _ := hasSum_sum_of_ne_finset_zero (f := fun i : ℕ × ℕ × ℕ => f i.1 i.2.1 i.2.2) (s := range K ×ˢ range N ×ˢ range B)
    fun i hi => h _ _ _ (by simpa only [mem_product, mem_range] using hi)
  --> this : HasSum (fun i => f i.1 i.2.1 i.2.2) (∑ b ∈ range K ×ˢ range N ×ˢ range B, f b.1 b.2.1 b.2.2)
  simpa only [sum_product] using this

lemma Tot.hasSum (h : Tot c K N B) (f : Coef) : HasSum (fun i : ℕ × ℕ × ℕ => c i.1 i.2.1 i.2.2 * f i.1 i.2.1 i.2.2)
    (∑ k ∈ range K, ∑ a ∈ range N, ∑ b ∈ range B, c k a b * f k a b) :=
  hasSum_box (fun k a b => c k a b * f k a b) fun k a b n => by rw [h k a b (by omega), zero_mul]

lemma Tot.eq (h : Tot c K N B) (γ w : ℂ) : U γ c w = ∑ k ∈ range K, ∑ a ∈ range N, ∑ b ∈ range B, c k a b * term γ w k a b :=
  (h.hasSum _).tsum_eq

lemma Tot.rep (h : Tot c K N B) (γ w : ℂ) : Rep γ w c (U γ c w) := (h.hasSum _).summable.hasSum

lemma Tot.dv (h : Tot c K N B) (v : ℂ) : Tot (Dv v c) K N B := fun k a b n => by
  --> ⊢ Dv v c k a b = 0
  simp [Dv, Db, h k (a + 1) b (by omega), h (k + 1) (a + 1) b (by omega), h k a (b + 1) (by omega)]

lemma Tot.mono (h : Tot c K N B) {K' N' B'} (a : K ≤ K') (b : N ≤ N') (d : B ≤ B') : Tot c K' N' B' := fun _ _ _ n => h _ _ _ (by omega)

lemma hasSum_shift (f g : Coef) (l u v : ℕ) {s : ℂ} (z : ∀ k a b, ¬(l ≤ k ∧ u ≤ a ∧ v ≤ b) → f k a b = 0)
    (e : ∀ k a b, f (k + l) (a + u) (b + v) = g k a b) :
    HasSum (fun i : ℕ × ℕ × ℕ => f i.1 i.2.1 i.2.2) s ↔ HasSum (fun i : ℕ × ℕ × ℕ => g i.1 i.2.1 i.2.2) s := by
  rw [← (add_left_injective (l, u, v)).hasSum_iff]
  --> ⊢ HasSum ((fun i => f i.1 i.2.1 i.2.2) ∘ fun x => x + (l, u, v)) s ↔ HasSum (fun i => g i.1 i.2.1 i.2.2) s
  · simp [Function.comp_def, e]
  --> ⊢ ∀ x ∉ Set.range fun x => x + (l, u, v), f x.1 x.2.1 x.2.2 = 0
  · exact fun ⟨k, a, b⟩ h => z _ _ _ fun n => h ⟨(k - l, a - u, b - v), by simp at n ⊢; /-> x✝ : ℕ × ℕ × ℕ;  k a b : ℕ;  h : (k, a, b) ∉ Set.range fun x => x + (l, u, v);  n : l ≤ k ∧ u ≤ a ∧ v ≤ b  ⊢ k - l + l = k ∧ a - u + u = a ∧ b - v + v = b -/ omega⟩

def dterm (γ w v : ℂ) (k a b : ℕ) : ℂ := hol' γ k a w * v * conj w ^ b + hol γ k a w * (b * conj w ^ (b - 1) * conj v)

lemma Tot.dv_eq (h : Tot c K N B) (γ w v : ℂ) :
    U γ (Dv v c) w = ∑ k ∈ range K, ∑ a ∈ range N, ∑ b ∈ range B, c k a b * dterm γ w v k a b := by
  have h1 := (hasSum_shift (fun k a b => c k a b * (v * a * term γ w k (a - 1) b)) (fun k a b => c k (a + 1) b * (v * (a + 1) * term γ w k a b)) 0 1 0
    (by simp +contextual) (by simp)).1 (h.hasSum fun k a b => v * a * term γ w k (a - 1) b)
  --> h1 : HasSum (fun i => c i.1 (i.2.1 + 1) i.2.2 * (v * (↑i.2.1 + 1) * term γ w i.1 i.2.1 i.2.2)) (∑ k ∈ range K, ∑ a ∈ range N, ∑ b ∈ range B, c k a b * (v * ↑a * term γ w k (a - 1) b))
  have h2 := (hasSum_shift (fun k a b => c k a b * if 1 ≤ k ∧ 1 ≤ a then v * term γ w (k - 1) (a - 1) b else 0)
    (fun k a b => c (k + 1) (a + 1) b * (v * term γ w k a b)) 1 1 0 (fun k a b n => by rw [if_neg (by omega), mul_zero]) (by simp)).1
    (h.hasSum fun k a b => if 1 ≤ k ∧ 1 ≤ a then v * term γ w (k - 1) (a - 1) b else 0)
  --> h2 : HasSum (fun i => c (i.1 + 1) (i.2.1 + 1) i.2.2 * (v * term γ w i.1 i.2.1 i.2.2)) (∑ k ∈ range K, ∑ a ∈ range N, ∑ b ∈ range B, c k a b * if 1 ≤ k ∧ 1 ≤ a then v * term γ w (k - 1) (a - 1) b else 0)
  have h3 := (hasSum_shift (fun k a b => c k a b * (conj v * b * term γ w k a (b - 1))) (fun k a b => c k a (b + 1) * (conj v * (b + 1) * term γ w k a b)) 0 0 1
    (by simp +contextual) (by simp)).1 (h.hasSum fun k a b => conj v * b * term γ w k a (b - 1))
  --> h3 : HasSum (fun i => c i.1 i.2.1 (i.2.2 + 1) * ((starRingEnd ℂ) v * (↑i.2.2 + 1) * term γ w i.1 i.2.1 i.2.2)) (∑ k ∈ range K, ∑ a ∈ range N, ∑ b ∈ range B, c k a b * ((starRingEnd ℂ) v * ↑b * term γ w k a (b - 1)))
  refine (tsum_congr fun i => ?_).trans (((h1.add h2).add h3).tsum_eq.trans ?_)
  --> i : ℕ × ℕ × ℕ
  --> ⊢ Dv v c i.1 i.2.1 i.2.2 * term γ w i.1 i.2.1 i.2.2 = c i.1 (i.2.1 + 1) i.2.2 * (v * (↑i.2.1 + 1) * term γ w i.1 i.2.1 i.2.2) + c (i.1 + 1) (i.2.1 + 1) i.2.2 * (v * term γ w i.1 i.2.1 i.2.2) + c i.1 i.2.1 (i.2.2 + 1) * ((starRingEnd ℂ) v * (↑i.2.2 + 1) * term γ w i.1 i.2.1 i.2.2)
  · simp only [Dv, Db]; /-> ⊢ (v * ((↑i.2.1 + 1) * c i.1 (i.2.1 + 1) i.2.2 + c (i.1 + 1) (i.2.1 + 1) i.2.2) + (starRingEnd ℂ) v * ((↑i.2.2 + 1) * c i.1 i.2.1 (i.2.2 + 1))) * term γ w i.1 i.2.1 i.2.2 = … -/ ring
  --> ⊢ (∑ k ∈ range K, ∑ a ∈ range N, ∑ b ∈ range B, c k a b * (v * ↑a * term γ w k (a - 1) b) + ∑ k ∈ range K, ∑ a ∈ range N, ∑ b ∈ range B, c k a b * if 1 ≤ k ∧ 1 ≤ a then v * term γ w (k - 1) (a - 1) b else 0) + ∑ k ∈ range K, ∑ a ∈ range N, ∑ b ∈ range B, c k a b * ((starRingEnd ℂ) v * ↑b * term γ w k a (b - 1)) = …
  · simp only [← sum_add_distrib]
    --> ⊢ ∑ x ∈ range K, ∑ x_1 ∈ range N, ∑ x_2 ∈ range B, ((c x x_1 x_2 * (v * ↑x_1 * term γ w x (x_1 - 1) x_2) + c x x_1 x_2 * if 1 ≤ x ∧ 1 ≤ x_1 then v * term γ w (x - 1) (x_1 - 1) x_2 else 0) + c x x_1 x_2 * ((starRingEnd ℂ) v * ↑x_2 * term γ w x x_1 (x_2 - 1))) = …
    refine sum_congr rfl fun k _ => sum_congr rfl fun a _ => sum_congr rfl fun b _ => ?_
    --> k : ℕ;  x✝² : k ∈ range K;  a : ℕ;  x✝¹ : a ∈ range N;  b : ℕ;  x✝ : b ∈ range B
    --> ⊢ (c k a b * (v * ↑a * term γ w k (a - 1) b) + c k a b * if 1 ≤ k ∧ 1 ≤ a then v * term γ w (k - 1) (a - 1) b else 0) + c k a b * ((starRingEnd ℂ) v * ↑b * term γ w k a (b - 1)) = c k a b * dterm γ w v k a b
    simp only [dterm, hol', term]; split_ifs <;> ring

lemma log_norm (z : ℂ) : ‖Complex.log z‖ ≤ |Real.log ‖z‖| + 4 := by
  grw [Complex.norm_le_abs_re_add_abs_im, Complex.log_re, Complex.log_im, Complex.abs_arg_le_pi, Real.pi_le_four]

lemma log_small (g : 1 ≤ ‖γ‖ ∧ ‖γ‖ ≤ 2) (h : ‖w‖ ≤ 1 / 2) : ‖Complex.log (γ * w)‖ ≤ 4 - Real.log ‖w‖ := by
  by_cases z : w = 0
  --> z : w = 0
  · simp [z]
  --> z : ¬w = 0
  have p := norm_pos_iff.2 z
  --> p : 0 < ‖w‖
  grw [log_norm, norm_mul, abs_of_nonpos (Real.log_nonpos (by positivity) (by nlinarith [g.2]))]
  --> ⊢ -Real.log (‖γ‖ * ‖w‖) + 4 ≤ 4 - Real.log ‖w‖
  linarith [Real.log_le_log p (le_mul_of_one_le_left p.le g.1)]

lemma lg_le (L : ℂ) (k : ℕ) : ‖lg L k‖ ≤ Real.exp ‖L‖ := by
  simpa [lg] using Real.pow_div_factorial_le_exp _ (norm_nonneg L) k

lemma exp_four : Real.exp 4 ≤ 55 := by
  grw [show (4 : ℝ) = (4 : ℕ) * 1 by norm_num, Real.exp_nat_mul, Real.exp_one_lt_d9]; /-> ⊢ 2.7182818286 ^ 4 ≤ 55 -/ norm_num

lemma wt_bound {L : ℂ} {x : ℝ} (h : ‖L‖ ≤ 4 - Real.log x) (x0 : 0 ≤ x) (xr : x ≤ r) (r0 : 0 < r) (r1 : r ≤ 1 / 2) {k m : ℕ}
    (km : k = 0 ∨ 1 ≤ m) : x ^ m * ‖lg L k‖ ≤ r ^ m * wt r k := by
  by_cases k0 : k = 0
  --> k0 : k = 0
  · simpa [k0, lg, wt] using pow_le_pow_left₀ x0 xr m
  --> k0 : ¬k = 0
  obtain ⟨m, rfl⟩ := Nat.exists_eq_add_one.2 (km.resolve_left k0)
  --> km : k = 0 ∨ 1 ≤ m + 1  ⊢ x ^ (m + 1) * ‖lg L k‖ ≤ r ^ (m + 1) * wt r k
  simp only [pow_succ, mul_assoc, wt, if_neg k0]
  --> ⊢ x ^ m * (x * ‖lg L k‖) ≤ r ^ m * (r * if k = 1 then 5 - Real.log r else 55 / r)
  gcongr ?_ ^ m * ?_
  --> ⊢ x * ‖lg L k‖ ≤ r * if k = 1 then 5 - Real.log r else 55 / r
  have lr := Real.log_nonpos r0.le (by linarith)
  --> lr : Real.log r ≤ 0
  obtain rfl | x0 := x0.eq_or_lt
  --> h : ‖L‖ ≤ 4 - Real.log 0;  x0 : 0 ≤ 0;  xr : 0 ≤ r
  --> ⊢ 0 * ‖lg L k‖ ≤ r * if k = 1 then 5 - Real.log r else 55 / r
  · rw [zero_mul]; split_ifs
    --> h✝ : k = 1  ⊢ 0 ≤ r * (5 - Real.log r)
    · nlinarith
    --> h✝ : ¬k = 1  ⊢ 0 ≤ r * (55 / r)
    · positivity
  --> x0 : 0 < x
  split_ifs with k1
  --> k1 : k = 1  ⊢ x * ‖lg L k‖ ≤ r * (5 - Real.log r)
  · have := mul_le_mul_of_nonneg_left (Real.log_le_sub_one_of_pos (div_pos r0 x0)) x0.le
    --> this : x * Real.log (r / x) ≤ x * (r / x - 1)
    rw [Real.log_div r0.ne' x0.ne', mul_sub x (r / x), mul_div_cancel₀ _ x0.ne'] at this
    --> this : x * (Real.log r - Real.log x) ≤ r - x * 1
    simp only [k1, lg, pow_one, Nat.factorial_one, Nat.cast_one, div_one]; /-> ⊢ x * ‖L‖ ≤ r * (5 - Real.log r) -/ nlinarith
  --> k1 : ¬k = 1  ⊢ x * ‖lg L k‖ ≤ r * (55 / r)
  · grw [lg_le, h, Real.exp_sub, Real.exp_log x0, exp_four]
    --> ⊢ x * (55 / x) ≤ r * (55 / r)
    apply le_of_eq; /-> ⊢ x * (55 / x) = r * (55 / r) -/ field_simp

lemma wt_mono (r0 : 0 < r) (r1 : r ≤ 1 / 2) (k : ℕ) : 1 ≤ wt r k ∧ wt r (k - 1) ≤ wt r k := by
  have a := Real.log_nonpos r0.le (by linarith)
  --> a : Real.log r ≤ 0
  have b := Real.one_sub_inv_le_log_of_pos r0
  --> b : 1 - r⁻¹ ≤ Real.log r
  simp only [wt, div_eq_mul_inv]
  --> ⊢ (1 ≤ if k = 0 then 1 else if k = 1 then 5 - Real.log r else 55 * r⁻¹) ∧ (if k - 1 = 0 then 1 else if k - 1 = 1 then 5 - Real.log r else 55 * r⁻¹) ≤ if k = 0 then 1 else if k = 1 then 5 - Real.log r else 55 * r⁻¹
  constructor <;> split_ifs <;> first | omega | linarith

/-- The point `w` is in the disc where the series is used. -/
structure Disc (γ w : ℂ) (r : ℝ) : Prop where
  g : 1 ≤ ‖γ‖ ∧ ‖γ‖ ≤ 2
  le : ‖w‖ ≤ r
  r0 : 0 < r
  r1 : r ≤ 1 / 2

lemma Disc.hol (d : Disc γ w r) {k a : ℕ} (h : k = 0 ∨ 1 ≤ a) : ‖hol γ k a w‖ ≤ r ^ a * wt r k := by
  rw [RDM.hol, norm_mul, norm_pow]
  --> ⊢ ‖w‖ ^ a * ‖lg (Complex.log (γ * w)) k‖ ≤ r ^ a * wt r k
  exact wt_bound (log_small d.g (d.le.trans d.r1)) (norm_nonneg _) d.le d.r0 d.r1 h

lemma Disc.wt (d : Disc γ w r) (k : ℕ) : 0 ≤ wt r k := zero_le_one.trans (wt_mono d.r0 d.r1 k).1

lemma Disc.term (d : Disc γ w r) {k a : ℕ} (h : k = 0 ∨ 1 ≤ a) (b : ℕ) : ‖term γ w k a b‖ ≤ r ^ a * RDM.wt r k * r ^ b := by
  have := d.r0; have := d.wt k
  --> this✝ : 0 < r;  this : 0 ≤ RDM.wt r k
  grw [RDM.term, norm_mul, d.hol h, norm_pow, Complex.norm_conj, d.le]

lemma pred_pow (r0 : 0 < r) (a : ℕ) : a * r ^ (a - 1) = a * r ^ a / r := by
  cases a
  --> ⊢ ↑0 * r ^ (0 - 1) = ↑0 * r ^ 0 / r
  · simp
  --> ⊢ ↑(n✝ + 1) * r ^ (n✝ + 1 - 1) = ↑(n✝ + 1) * r ^ (n✝ + 1) / r
  · rw [Nat.add_sub_cancel, pow_succ]; /-> ⊢ ↑(n✝ + 1) * r ^ n✝ = ↑(n✝ + 1) * (r ^ n✝ * r) / r -/ field_simp

lemma Disc.dterm (d : Disc γ w r) {k a : ℕ} (h : k = 0 ∨ 2 ≤ a) (b : ℕ) :
    ‖dterm γ w 1 k a b‖ ≤ (a + b + 1) * (r ^ a * RDM.wt r k * r ^ b) / r := by
  have r0 := d.r0; have := d.wt k
  --> r0 : 0 < r;  this : 0 ≤ RDM.wt r k
  have h1 : ‖hol' γ k a w‖ ≤ a * r ^ a / r * RDM.wt r k + r ^ a / r * RDM.wt r k := by
    refine norm_add_le_of_le ?_ ?_
    --> ⊢ ‖↑a * RDM.hol γ k (a - 1) w‖ ≤ ↑a * r ^ a / r * RDM.wt r k
    · grw [norm_mul, d.hol (by omega), Complex.norm_natCast, ← mul_assoc, pred_pow r0]
    --> ⊢ ‖if 1 ≤ k ∧ 1 ≤ a then RDM.hol γ (k - 1) (a - 1) w else 0‖ ≤ r ^ a / r * RDM.wt r k
    · split_ifs with n
      --> n : 1 ≤ k ∧ 1 ≤ a  ⊢ ‖RDM.hol γ (k - 1) (a - 1) w‖ ≤ r ^ a / r * RDM.wt r k
      · grw [d.hol (by omega), (wt_mono r0 d.r1 k).2, pow_sub₀ _ r0.ne' n.2, pow_one, div_eq_mul_inv]
      --> n : ¬(1 ≤ k ∧ 1 ≤ a)  ⊢ ‖0‖ ≤ r ^ a / r * RDM.wt r k
      · rw [norm_zero]; /-> ⊢ 0 ≤ r ^ a / r * RDM.wt r k -/ positivity
  simp only [RDM.dterm, map_one, mul_one]
  --> ⊢ ‖hol' γ k a w * (starRingEnd ℂ) w ^ b + RDM.hol γ k a w * (↑b * (starRingEnd ℂ) w ^ (b - 1))‖ ≤ …
  grw [norm_add_le]
  --> ⊢ ‖…‖ + ‖…‖ ≤ …
  simp only [norm_mul, norm_pow, Complex.norm_conj, Complex.norm_natCast]
  --> ⊢ ‖hol' γ k a w‖ * ‖w‖ ^ b + ‖RDM.hol γ k a w‖ * (↑b * ‖w‖ ^ (b - 1)) ≤ …
  grw [h1, d.hol (by omega), d.le, pred_pow r0]
  --> ⊢ (↑a * r ^ a / r * RDM.wt r k + r ^ a / r * RDM.wt r k) * r ^ b + r ^ a * RDM.wt r k * (↑b * r ^ b / r) ≤ …
  apply le_of_eq; /-> ⊢ (↑a * r ^ a / r * RDM.wt r k + r ^ a / r * RDM.wt r k) * r ^ b + r ^ a * RDM.wt r k * (↑b * r ^ b / r) = (↑a + ↑b + 1) * (r ^ a * RDM.wt r k * r ^ b) / r -/ ring

lemma hol_deriv (g : 1 ≤ ‖γ‖ ∧ ‖γ‖ ≤ 2) {k a : ℕ} (h : k = 0 ∨ 3 ≤ a ∧ (γ * w ∈ Complex.slitPlane ∨ w = 0)) :
    HasDerivAt (hol γ k a) (hol' γ k a w) w := by
  obtain _ | k := k
  --> h : 0 = 0 ∨ 3 ≤ a ∧ (γ * w ∈ Complex.slitPlane ∨ w = 0)  ⊢ HasDerivAt (hol γ 0 a) (hol' γ 0 a w) w
  · unfold hol' hol; /-> ⊢ HasDerivAt (fun w => w ^ a * lg (Complex.log (γ * w)) 0) (↑a * (w ^ (a - 1) * lg (Complex.log (γ * w)) 0) + if 1 ≤ 0 ∧ 1 ≤ a then w ^ (a - 1) * lg (Complex.log (γ * w)) (0 - 1) else 0) w -/ simpa [lg] using hasDerivAt_pow a w
  --> h : k + 1 = 0 ∨ 3 ≤ a ∧ (γ * w ∈ Complex.slitPlane ∨ w = 0)
  --> ⊢ HasDerivAt (hol γ (k + 1) a) (hol' γ (k + 1) a w) w
  obtain ⟨a3, h'⟩ := h.resolve_left (by omega)
  --> a3 : 3 ≤ a;  h' : γ * w ∈ Complex.slitPlane ∨ w = 0
  obtain ⟨a, rfl⟩ := Nat.exists_eq_add_of_le' a3
  --> h : k + 1 = 0 ∨ 3 ≤ a + 3 ∧ (γ * w ∈ Complex.slitPlane ∨ w = 0);  a3 : 3 ≤ a + 3
  --> ⊢ HasDerivAt (hol γ (k + 1) (a + 3)) (hol' γ (k + 1) (a + 3) w) w
  obtain h | rfl := h'
  --> h : γ * w ∈ Complex.slitPlane
  · obtain ⟨g0, w0⟩ := mul_ne_zero_iff.1 (Complex.slitPlane_ne_zero h)
    --> g0 : γ ≠ 0;  w0 : w ≠ 0
    refine ((hasDerivAt_pow (a + 3) w).mul (((((hasDerivAt_id w).const_mul γ).clog h).pow (k + 1)).div_const _)).congr_deriv ?_
    --> ⊢ ↑(a + 3) * w ^ (a + 3 - 1) * (((fun t => Complex.log (γ * id t)) ^ (k + 1)) w / ↑(k + 1).factorial) + w ^ (a + 3) * (↑(k + 1) * Complex.log (γ * id w) ^ (k + 1 - 1) * (γ * 1 / (γ * id w)) / ↑(k + 1).factorial) = hol' γ (k + 1) (a + 3) w
    have : (k.factorial : ℂ) ≠ 0 := Nat.cast_ne_zero.2 k.factorial_ne_zero
    have := Nat.cast_add_one_ne_zero (R := ℂ) k
    --> this : ↑k + 1 ≠ 0
    simp [hol', hol, lg, Nat.factorial_succ]; field_simp; /-> ⊢ (↑a + 3) * w ^ (a + 2) * w * Complex.log (γ * w) ^ (k + 1) + (↑k + 1) * w ^ (a + 3) * Complex.log (γ * w) ^ k = w ^ (a + 2) * w * ((↑a + 3) * Complex.log (γ * w) ^ (k + 1) + (↑k + 1) * Complex.log (γ * w) ^ k) -/ ring
  --> h : k + 1 = 0 ∨ 3 ≤ a + 3 ∧ (γ * 0 ∈ Complex.slitPlane ∨ 0 = 0)
  --> ⊢ HasDerivAt (hol γ (k + 1) (a + 3)) (hol' γ (k + 1) (a + 3) 0) 0
  · rw [hasDerivAt_iff_isLittleO_nhds_zero]
    --> ⊢ (fun h => hol γ (k + 1) (a + 3) (0 + h) - hol γ (k + 1) (a + 3) 0 - h • hol' γ (k + 1) (a + 3) 0) =o[𝓝 0] fun h => h
    simp only [show hol' γ (k + 1) (a + 3) 0 = 0 by simp [hol', hol], show hol γ (k + 1) (a + 3) 0 = 0 by simp [hol], zero_add, smul_zero, sub_zero]
    --> ⊢ (fun h => hol γ (k + 1) (a + 3) h) =o[𝓝 0] fun h => h
    refine (Asymptotics.IsBigO.of_bound ((1 / 2) ^ (a + 1) * wt (1 / 2) (k + 1)) ?_).trans_isLittleO (Asymptotics.isLittleO_pow_id one_lt_two)
    --> ⊢ ∀ᶠ (x : ℂ) in 𝓝 0, ‖hol γ (k + 1) (a + 3) x‖ ≤ (1 / 2) ^ (a + 1) * wt (1 / 2) (k + 1) * ‖x ^ 2‖
    filter_upwards [Metric.closedBall_mem_nhds (0 : ℂ) one_half_pos] with z hz
    --> z : ℂ;  hz : z ∈ Metric.closedBall 0 (1 / 2)
    --> ⊢ ‖hol γ (k + 1) (a + 3) z‖ ≤ (1 / 2) ^ (a + 1) * wt (1 / 2) (k + 1) * ‖z ^ 2‖
    rw [show hol γ (k + 1) (a + 3) z = hol γ (k + 1) (a + 1) z * z ^ 2 by unfold hol; /-> ⊢ z ^ (a + 3) * lg (Complex.log (γ * z)) (k + 1) = z ^ (a + 1) * lg (Complex.log (γ * z)) (k + 1) * z ^ 2 -/ ring]
    --> ⊢ ‖hol γ (k + 1) (a + 1) z * z ^ 2‖ ≤ (1 / 2) ^ (a + 1) * wt (1 / 2) (k + 1) * ‖z ^ 2‖
    grw [norm_mul, Disc.hol ⟨g, mem_closedBall_zero_iff.1 hz, one_half_pos, le_rfl⟩ (by omega)]

/-- Every logarithm comes with at least `j` powers of `w`, and is off its cut. -/
def Ok (γ w : ℂ) (c : Coef) (j : ℕ) : Prop := ∀ k a b, c k a b = 0 ∨ k = 0 ∨ j ≤ a ∧ (γ * w ∈ Complex.slitPlane ∨ w = 0)

lemma Ok.dv {j} (h : Ok γ w c (j + 1)) (v : ℂ) : Ok γ w (Dv v c) j := fun k a b => by
  --> ⊢ Dv v c k a b = 0 ∨ k = 0 ∨ j ≤ a ∧ (γ * w ∈ Complex.slitPlane ∨ w = 0)
  have h1 := h k (a + 1) b; have h2 := h (k + 1) (a + 1) b; have h3 := h k a (b + 1)
  --> h1 : c k (a + 1) b = 0 ∨ k = 0 ∨ j + 1 ≤ a + 1 ∧ (γ * w ∈ Complex.slitPlane ∨ w = 0)
  --> h2 : c (k + 1) (a + 1) b = 0 ∨ k + 1 = 0 ∨ j + 1 ≤ a + 1 ∧ (γ * w ∈ Complex.slitPlane ∨ w = 0)
  --> h3 : c k a (b + 1) = 0 ∨ k = 0 ∨ j + 1 ≤ a ∧ (γ * w ∈ Complex.slitPlane ∨ w = 0)
  rw [or_iff_not_imp_right] at h1 h2 h3 ⊢
  --> h1 : ¬(k = 0 ∨ j + 1 ≤ a + 1 ∧ (γ * w ∈ Complex.slitPlane ∨ w = 0)) → c k (a + 1) b = 0
  --> h2 : ¬(k + 1 = 0 ∨ j + 1 ≤ a + 1 ∧ (γ * w ∈ Complex.slitPlane ∨ w = 0)) → c (k + 1) (a + 1) b = 0
  --> h3 : ¬(k = 0 ∨ j + 1 ≤ a ∧ (γ * w ∈ Complex.slitPlane ∨ w = 0)) → c k a (b + 1) = 0
  --> ⊢ ¬(k = 0 ∨ j ≤ a ∧ (γ * w ∈ Complex.slitPlane ∨ w = 0)) → Dv v c k a b = 0
  intro n
  --> n : ¬(k = 0 ∨ j ≤ a ∧ (γ * w ∈ Complex.slitPlane ∨ w = 0))
  simp [Dv, Db, h1 (by grind), h2 (by grind), h3 (by grind)]

lemma U_deriv (h : Tot c K N B) (g : 1 ≤ ‖γ‖ ∧ ‖γ‖ ≤ 2) {j} (j3 : 3 ≤ j) {z : ℝ → ℂ} {x : ℝ} (hz : HasDerivAt z 1 x) (o : Ok γ (z x) c j) :
    HasDerivAt (fun x => (U γ c (z x)).re) (U γ (Dv 1 c) (z x)).re x := by
  refine Complex.reCLM.hasFDerivAt.comp_hasDerivAt (f := fun x => U γ c (z x)) x ?_
  --> ⊢ HasDerivAt (fun x => U γ c (z x)) (U γ (Dv 1 c) (z x)) x
  simp only [h.dv_eq, h.eq]
  --> ⊢ HasDerivAt (fun x => ∑ k ∈ range K, ∑ a ∈ range N, ∑ b ∈ range B, c k a b * term γ (z x) k a b) (∑ k ∈ range K, ∑ a ∈ range N, ∑ b ∈ range B, c k a b * dterm γ (z x) 1 k a b) x
  refine .fun_sum fun k _ => .fun_sum fun a _ => .fun_sum fun b _ => ?_
  --> k : ℕ;  x✝² : k ∈ range K;  a : ℕ;  x✝¹ : a ∈ range N;  b : ℕ;  x✝ : b ∈ range B
  --> ⊢ HasDerivAt (fun x => c k a b * term γ (z x) k a b) (c k a b * dterm γ (z x) 1 k a b) x
  obtain e | e := o k a b
  --> e : c k a b = 0
  · simpa [e] using hasDerivAt_const x (0 : ℂ)
  --> e : k = 0 ∨ j ≤ a ∧ (γ * z x ∈ Complex.slitPlane ∨ z x = 0)
  · exact (((hol_deriv g (e.imp_right (And.imp_left j3.trans))).comp x hz).mul (hz.star.pow b)).const_mul _

lemma U_meas (h : Tot c K N B) (γ : ℂ) : Measurable (U γ c) := by
  rw [funext (h.eq γ)]
  --> ⊢ Measurable fun x => ∑ k ∈ range K, ∑ a ∈ range N, ∑ b ∈ range B, c k a b * term γ x k a b
  have : Measurable fun w : ℂ => conj w := Complex.continuous_conj.measurable
  unfold term hol lg
  --> ⊢ Measurable fun x => ∑ k ∈ range K, ∑ a ∈ range N, ∑ b ∈ range B, c k a b * (x ^ a * (Complex.log (γ * x) ^ k / ↑k.factorial) * (starRingEnd ℂ) x ^ b)
  fun_prop

def l1 (z : ℂ) : ℝ := |z.re| + |z.im|
lemma le_l1 (z : ℂ) : ‖z‖ ≤ l1 z := Complex.norm_le_abs_re_add_abs_im z
lemma l1_nonneg (z : ℂ) : 0 ≤ l1 z := (norm_nonneg z).trans (le_l1 z)
@[simp] lemma l1_zero : l1 0 = 0 := by simp [l1]

def nrm (c : Coef) (K N B : ℕ) (r : ℝ) (g : ℕ → ℕ → ℕ → ℝ) : ℝ :=
  ∑ k ∈ range K, wt r k * ∑ a ∈ range N, r ^ a * ∑ b ∈ range B, r ^ b * (g k a b * l1 (c k a b))

lemma nrm_bound {f : Coef} {g g' : ℕ → ℕ → ℕ → ℝ} {s t : ℝ}
    (h : ∀ k a b, c k a b ≠ 0 → ‖f k a b‖ ≤ (s * g k a b + t * g' k a b) * (r ^ a * wt r k * r ^ b)) :
    |(∑ k ∈ range K, ∑ a ∈ range N, ∑ b ∈ range B, c k a b * f k a b).re| ≤ s * nrm c K N B r g + t * nrm c K N B r g' := by
  simp only [nrm, mul_sum, ← sum_add_distrib]
  --> ⊢ … ≤ ∑ x ∈ range K, ∑ x_1 ∈ range N, ∑ x_2 ∈ range B, (s * (wt r x * (r ^ x_1 * (r ^ x_2 * (g x x_1 x_2 * l1 (c x x_1 x_2))))) + t * (wt r x * (r ^ x_1 * (r ^ x_2 * (g' x x_1 x_2 * l1 (c x x_1 x_2))))))
  refine (Complex.abs_re_le_norm _).trans (norm_sum_le_of_le _ fun k _ => norm_sum_le_of_le _ fun a _ => norm_sum_le_of_le _ fun b _ => ?_)
  --> k : ℕ;  x✝² : k ∈ range K;  a : ℕ;  x✝¹ : a ∈ range N;  b : ℕ;  x✝ : b ∈ range B
  --> ⊢ ‖c k a b * f k a b‖ ≤ s * (wt r k * (r ^ a * (r ^ b * (g k a b * l1 (c k a b))))) + t * (wt r k * (r ^ a * (r ^ b * (g' k a b * l1 (c k a b)))))
  by_cases z : c k a b = 0
  --> z : c k a b = 0
  · simp [z]
  --> z : ¬c k a b = 0
  have := l1_nonneg (c k a b)
  --> this : 0 ≤ l1 (c k a b)
  grw [norm_mul, le_l1 (c k a b), h k a b z]
  --> ⊢ l1 (c k a b) * ((s * g k a b + t * g' k a b) * (r ^ a * wt r k * r ^ b)) ≤ …
  apply le_of_eq; /-> ⊢ l1 (c k a b) * ((s * g k a b + t * g' k a b) * (r ^ a * wt r k * r ^ b)) = s * (wt r k * (r ^ a * (r ^ b * (g k a b * l1 (c k a b))))) + t * (wt r k * (r ^ a * (r ^ b * (g' k a b * l1 (c k a b))))) -/ ring

lemma U_le (h : Tot c K N B) (d : Disc γ w r) {j} (o : Ok γ w c (j + 2)) :
    |(U γ c w).re| ≤ nrm c K N B r (fun _ a b => a + b + 1) / r ∧ |(U γ (Dv 1 c) w).re| ≤ nrm c K N B r (fun _ a b => a + b + 1) / r := by
  have r0 := d.r0
  --> r0 : 0 < r
  rw [h.dv_eq, h.eq]
  --> ⊢ |(∑ k ∈ range K, ∑ a ∈ range N, ∑ b ∈ range B, c k a b * term γ w k a b).re| ≤ … ∧ |(∑ k ∈ range K, ∑ a ∈ range N, ∑ b ∈ range B, c k a b * dterm γ w 1 k a b).re| ≤ …
  constructor <;> refine (nrm_bound (r := r) (s := 1 / r) (t := 0) (g := fun _ a b => a + b + 1) (g' := 0) fun k a b z => ?_).trans_eq (by ring)
  --> k a b : ℕ;  z : c k a b ≠ 0
  --> ⊢ ‖term γ w k a b‖ ≤ (1 / r * (↑a + ↑b + 1) + 0 * 0 k a b) * (r ^ a * wt r k * r ^ b)
  all_goals have e := ((o k a b).resolve_left z).imp_right And.left; have := d.wt k
  --> e : k = 0 ∨ j + 2 ≤ a;  this : 0 ≤ wt r k
  · refine (d.term (by omega) b).trans (le_mul_of_one_le_left (by positivity) ?_)
    --> ⊢ 1 ≤ 1 / r * (↑a + ↑b + 1) + 0 * 0 k a b
    field_simp; /-> ⊢ r ≤ ↑a + ↑b + 1 + r * 0 * 0 k a b -/ linarith [d.r1, a.cast_nonneg (α := ℝ), b.cast_nonneg (α := ℝ)]
  --> e : k = 0 ∨ j + 2 ≤ a;  this : 0 ≤ wt r k
  --> ⊢ ‖dterm γ w 1 k a b‖ ≤ (1 / r * (↑a + ↑b + 1) + 0 * 0 k a b) * (r ^ a * wt r k * r ^ b)
  · exact (d.dterm (by omega) b).trans_eq (by ring)

lemma mono_lip {z : ℂ} {δ : ℝ} (r0 : 0 < r) (hw : ‖w‖ ≤ r) (hz : ‖z‖ ≤ r) (h : ‖w - z‖ ≤ δ * r) (a b : ℕ) :
    ‖w ^ a * conj w ^ b - z ^ a * conj z ^ b‖ ≤ δ * (a + b) * (r ^ a * r ^ b) := by
  have d0 : 0 ≤ δ := nonneg_of_mul_nonneg_left ((norm_nonneg _).trans h) r0
  have p : ∀ a : ℕ, ‖w ^ a - z ^ a‖ ≤ δ * a * r ^ a := fun a => by
    --> ⊢ ‖w ^ a - z ^ a‖ ≤ δ * ↑a * r ^ a
    induction a with
    --> ⊢ ‖w ^ 0 - z ^ 0‖ ≤ δ * ↑0 * r ^ 0
    | zero => simp
    | succ a ih =>
      --> ih : ‖w ^ a - z ^ a‖ ≤ δ * ↑a * r ^ a  ⊢ ‖w ^ (a + 1) - z ^ (a + 1)‖ ≤ δ * ↑(a + 1) * r ^ (a + 1)
      grw [show w ^ (a + 1) - z ^ (a + 1) = (w ^ a - z ^ a) * w + (w - z) * z ^ a by ring, norm_add_le, norm_mul, norm_mul, norm_pow, ih, h, hw, hz]
      --> ⊢ δ * ↑a * r ^ a * r + δ * r * r ^ a ≤ δ * ↑(a + 1) * r ^ (a + 1)
      apply le_of_eq; push_cast; /-> ⊢ δ * ↑a * r ^ a * r + δ * r * r ^ a = δ * (↑a + 1) * r ^ (a + 1) -/ ring
  rw [show w ^ a * conj w ^ b - z ^ a * conj z ^ b = (w ^ a - z ^ a) * conj w ^ b + conj (w ^ b - z ^ b) * z ^ a by simp; /-> ⊢ … = … + ((starRingEnd ℂ) w ^ b - (starRingEnd ℂ) z ^ b) * z ^ a -/ ring]
  --> ⊢ ‖(w ^ a - z ^ a) * (starRingEnd ℂ) w ^ b + (starRingEnd ℂ) (w ^ b - z ^ b) * z ^ a‖ ≤ δ * (↑a + ↑b) * (r ^ a * r ^ b)
  grw [norm_add_le]
  --> ⊢ ‖…‖ + ‖…‖ ≤ δ * (↑a + ↑b) * (r ^ a * r ^ b)
  simp only [norm_mul, norm_pow, Complex.norm_conj]
  --> ⊢ ‖w ^ a - z ^ a‖ * ‖w‖ ^ b + ‖w ^ b - z ^ b‖ * ‖z‖ ^ a ≤ δ * (↑a + ↑b) * (r ^ a * r ^ b)
  grw [p, p, hw, hz]
  --> ⊢ δ * ↑a * r ^ a * r ^ b + δ * ↑b * r ^ b * r ^ a ≤ δ * (↑a + ↑b) * (r ^ a * r ^ b)
  apply le_of_eq; /-> ⊢ δ * ↑a * r ^ a * r ^ b + δ * ↑b * r ^ b * r ^ a = δ * (↑a + ↑b) * (r ^ a * r ^ b) -/ ring

lemma U_ge {l : ℕ} (h : Tot c K N B) (d : Disc γ w r) {j} (o : Ok γ w c (j + 2)) {z : ℂ} {δ : ℝ} (hz : ‖z‖ ≤ r) (hδ : ‖w - z‖ ≤ δ * r) :
    (∑ a ∈ range l, ∑ b ∈ range l, if a + b < l then (c 0 a b * (z ^ a * conj z ^ b)).re else 0) - δ * nrm c K N B r (fun _ a b => a + b + 1)
      - nrm c K N B r (fun k a b => if k = 0 ∧ a + b < l then 0 else 1) ≤ (U γ c w).re := by
  have r0 := d.r0
  --> r0 : 0 < r
  have d0 : 0 ≤ δ := nonneg_of_mul_nonneg_left ((norm_nonneg _).trans hδ) r0
  have e := (h.hasSum fun k a b => if k = 0 ∧ a + b < l then z ^ a * conj z ^ b else 0).unique
    (hasSum_box (K := 1) (N := l) (B := l) (fun k a b => c k a b * if k = 0 ∧ a + b < l then z ^ a * conj z ^ b else 0)
      fun k a b n => by rw [if_neg (by omega), mul_zero])
  --> e : (∑ k ∈ range K, ∑ a ∈ range N, ∑ b ∈ range B, c k a b * if k = 0 ∧ a + b < l then z ^ a * (starRingEnd ℂ) z ^ b else 0) = ∑ k ∈ range 1, ∑ a ∈ range l, ∑ b ∈ range l, c k a b * if k = 0 ∧ a + b < l then z ^ a * (starRingEnd ℂ) z ^ b else 0
  have key := nrm_bound (c := c) (K := K) (N := N) (B := B) (r := r) (s := δ) (t := 1) (g := fun _ a b => a + b + 1)
    (g' := fun k a b => if k = 0 ∧ a + b < l then 0 else 1)
    (f := fun k a b => term γ w k a b - if k = 0 ∧ a + b < l then z ^ a * conj z ^ b else 0) fun k a b z => by
      --> hz : ‖z✝‖ ≤ r;  hδ : ‖w - z✝‖ ≤ δ * r
      --> e : (∑ k ∈ range K, ∑ a ∈ range N, ∑ b ∈ range B, c k a b * if k = 0 ∧ a + b < l then z✝ ^ a * (starRingEnd ℂ) z✝ ^ b else 0) = ∑ k ∈ range 1, ∑ a ∈ range l, ∑ b ∈ range l, c k a b * if k = 0 ∧ a + b < l then z✝ ^ a * (starRingEnd ℂ) z✝ ^ b else 0
      --> k a b : ℕ;  z : c k a b ≠ 0
      --> ⊢ ‖term γ w k a b - if k = 0 ∧ a + b < l then z✝ ^ a * (starRingEnd ℂ) z✝ ^ b else 0‖ ≤ (δ * (↑a + ↑b + 1) + 1 * if k = 0 ∧ a + b < l then 0 else 1) * (r ^ a * wt r k * r ^ b)
      have e := ((o k a b).resolve_left z).imp_right And.left; have := d.wt k
      --> e : k = 0 ∨ j + 2 ≤ a;  this : 0 ≤ wt r k
      split_ifs with n
      --> n : k = 0 ∧ a + b < l
      --> ⊢ ‖term γ w k a b - z✝ ^ a * (starRingEnd ℂ) z✝ ^ b‖ ≤ (δ * (↑a + ↑b + 1) + 1 * 0) * (r ^ a * wt r k * r ^ b)
      · simp only [n.1, term, hol, lg, wt, pow_zero, Nat.factorial_zero, Nat.cast_one, div_one, mul_one, if_true, add_zero]
        --> ⊢ ‖w ^ a * (starRingEnd ℂ) w ^ b - z✝ ^ a * (starRingEnd ℂ) z✝ ^ b‖ ≤ (δ * (↑a + ↑b + 1) + 1 * 0) * (r ^ a * r ^ b)
        exact (mono_lip r0 d.le hz hδ a b).trans (mul_le_mul_of_nonneg_right (by linarith) (by positivity))
      --> n : ¬(k = 0 ∧ a + b < l)
      --> ⊢ ‖term γ w k a b - 0‖ ≤ (δ * (↑a + ↑b + 1) + 1 * 1) * (r ^ a * wt r k * r ^ b)
      · rw [sub_zero]
        --> ⊢ ‖term γ w k a b‖ ≤ (δ * (↑a + ↑b + 1) + 1 * 1) * (r ^ a * wt r k * r ^ b)
        exact (d.term (by omega) b).trans (le_mul_of_one_le_left (by positivity) (by linarith [show 0 ≤ δ * (a + b + 1) by positivity]))
  --> key : |(∑ k ∈ range K, ∑ a ∈ range N, ∑ b ∈ range B, c k a b * (term γ w k a b - if k = 0 ∧ a + b < l then z ^ a * (starRingEnd ℂ) z ^ b else 0)).re| ≤ (δ * nrm c K N B r fun x a b => ↑a + ↑b + 1) + 1 * nrm c K N B r fun k a b => if k = 0 ∧ a + b < l then 0 else 1
  simp only [mul_sub, sum_sub_distrib] at key
  --> key : |(∑ x ∈ range K, ∑ x_1 ∈ range N, ∑ x_2 ∈ range B, c x x_1 x_2 * term γ w x x_1 x_2 - ∑ x ∈ range K, ∑ x_1 ∈ range N, ∑ x_2 ∈ range B, c x x_1 x_2 * if x = 0 ∧ x_1 + x_2 < l then z ^ x_1 * (starRingEnd ℂ) z ^ x_2 else 0).re| ≤ …
  rw [e, ← h.eq] at key
  --> key : |(U γ c w - ∑ k ∈ range 1, ∑ a ∈ range l, ∑ b ∈ range l, c k a b * if k = 0 ∧ a + b < l then z ^ a * (starRingEnd ℂ) z ^ b else 0).re| ≤ …
  simp only [sum_range_one, true_and, Complex.sub_re, Complex.re_sum, mul_ite, apply_ite Complex.re, mul_zero, Complex.zero_re] at key
  --> key : |(U γ c w).re - ∑ x ∈ range l, ∑ x_1 ∈ range l, if x + x_1 < l then (c 0 x x_1 * (z ^ x * (starRingEnd ℂ) z ^ x_1)).re else 0| ≤ …
  linarith [(abs_le.1 key).1]

/-- Mirror image in the diagonal. -/
def tr (c : Coef) : Coef := fun k a b => conj (c k a b * I ^ (a + 3 * b))

lemma U_tr {γ' : ℂ} (h : γ' * (I * conj w) = conj (γ * w)) {j} (o : Ok γ w c j) : U γ' (tr c) (I * conj w) = conj (U γ c w) := by
  rw [U, U, Complex.conj_tsum]
  --> ⊢ ∑' (i : ℕ × ℕ × ℕ), tr c i.1 i.2.1 i.2.2 * term γ' (I * (starRingEnd ℂ) w) i.1 i.2.1 i.2.2 = ∑' (a : ℕ × ℕ × ℕ), (starRingEnd ℂ) (c a.1 a.2.1 a.2.2 * term γ w a.1 a.2.1 a.2.2)
  refine tsum_congr fun ⟨k, a, b⟩ => ?_
  --> x✝ : ℕ × ℕ × ℕ;  k a b : ℕ
  --> ⊢ tr c (k, a, b).1 (k, a, b).2.1 (k, a, b).2.2 * term γ' (I * (starRingEnd ℂ) w) (k, a, b).1 (k, a, b).2.1 (k, a, b).2.2 = (starRingEnd ℂ) (c (k, a, b).1 (k, a, b).2.1 (k, a, b).2.2 * term γ w (k, a, b).1 (k, a, b).2.1 (k, a, b).2.2)
  obtain e | e := o k a b
  --> e : c k a b = 0
  · simp [tr, e]
  --> e : k = 0 ∨ j ≤ a ∧ (γ * w ∈ Complex.slitPlane ∨ w = 0)
  have l : lg (Complex.log (conj (γ * w))) k = conj (lg (Complex.log (γ * w)) k) := by
    obtain rfl | ⟨-, e | rfl⟩ := e
    --> ⊢ lg (Complex.log ((starRingEnd ℂ) (γ * w))) 0 = (starRingEnd ℂ) (lg (Complex.log (γ * w)) 0)
    · simp [lg]
    --> e : γ * w ∈ Complex.slitPlane
    · rw [Complex.log_conj _ (Complex.slitPlane_arg_ne_pi e)]; /-> ⊢ lg ((starRingEnd ℂ) (Complex.log (γ * w))) k = (starRingEnd ℂ) (lg (Complex.log (γ * w)) k) -/ simp [lg]
    --> h : γ' * (I * (starRingEnd ℂ) 0) = (starRingEnd ℂ) (γ * 0);  o : Ok γ 0 c j
    --> ⊢ lg (Complex.log ((starRingEnd ℂ) (γ * 0))) k = (starRingEnd ℂ) (lg (Complex.log (γ * 0)) k)
    · simp [lg]
  simp only [tr, term, hol, h, l]
  --> ⊢ (starRingEnd ℂ) (c k a b * I ^ (a + 3 * b)) * ((I * (starRingEnd ℂ) w) ^ a * (starRingEnd ℂ) (lg (Complex.log (γ * w)) k) * (starRingEnd ℂ) (I * (starRingEnd ℂ) w) ^ b) = (starRingEnd ℂ) (c k a b * (w ^ a * lg (Complex.log (γ * w)) k * (starRingEnd ℂ) w ^ b))
  have u : (-I) ^ (a + 3 * b) * I ^ a * (-I) ^ b = 1 := by
    rw [pow_add, pow_mul, mul_right_comm ((-I) ^ a), ← mul_pow, mul_assoc, ← mul_pow]; /-> ⊢ (-I * I) ^ a * ((-I) ^ 3 * -I) ^ b = 1 -/ simp [pow_succ]
  generalize lg (Complex.log (γ * w)) k = L
  --> L : ℂ
  --> ⊢ … * ((I * (starRingEnd ℂ) w) ^ a * (starRingEnd ℂ) L * …) = (starRingEnd ℂ) (c k a b * (w ^ a * L * (starRingEnd ℂ) w ^ b))
  simp only [map_mul, map_pow, Complex.conj_I, Complex.conj_conj, mul_pow]
  --> ⊢ (starRingEnd ℂ) (c k a b) * (-I) ^ (a + 3 * b) * (I ^ a * (starRingEnd ℂ) w ^ a * (starRingEnd ℂ) L * ((-I) ^ b * w ^ b)) = (starRingEnd ℂ) (c k a b) * ((starRingEnd ℂ) w ^ a * (starRingEnd ℂ) L * w ^ b)
  linear_combination conj (c k a b) * conj w ^ a * conj L * w ^ b * u

lemma tr_dv (c : Coef) : Dv 1 (tr c) = tr (Dv I c) := by
  ext k a b
  --> k a b : ℕ  ⊢ Dv 1 (tr c) k a b = tr (Dv I c) k a b
  simp only [Dv, Db, tr, mul_add 3, pow_add, mul_one, Complex.I_pow_three]
  --> ⊢ 1 * ((↑a + 1) * (starRingEnd ℂ) (c k (a + 1) b * (I ^ a * I ^ 1 * I ^ (3 * b))) + (starRingEnd ℂ) (c (k + 1) (a + 1) b * (I ^ a * I ^ 1 * I ^ (3 * b)))) + (starRingEnd ℂ) 1 * ((↑b + 1) * (starRingEnd ℂ) (c k a (b + 1) * (I ^ a * (I ^ (3 * b) * -I)))) = (starRingEnd ℂ) ((I * ((↑a + 1) * c k (a + 1) b + c (k + 1) (a + 1) b) + (starRingEnd ℂ) I * ((↑b + 1) * c k a (b + 1))) * (I ^ a * I ^ (3 * b)))
  simp; /-> ⊢ -((↑a + 1) * ((starRingEnd ℂ) (c k (a + 1) b) * ((-I) ^ a * I * (-I) ^ (3 * b)))) + -((starRingEnd ℂ) (c (k + 1) (a + 1) b) * ((-I) ^ a * I * (-I) ^ (3 * b))) + (↑b + 1) * ((starRingEnd ℂ) (c k a (b + 1)) * ((-I) ^ a * ((-I) ^ (3 * b) * I))) = (-(I * ((↑a + 1) * (starRingEnd ℂ) (c k (a + 1) b) + (starRingEnd ℂ) (c (k + 1) (a + 1) b))) + I * ((↑b + 1) * (starRingEnd ℂ) (c k a (b + 1)))) * ((-I) ^ a * (-I) ^ (3 * b)) -/ ring

def stn (s : ℕ → ℕ → ℂ) (c : Coef) : Coef := fun k a b =>
  ∑ u ∈ range (min 5 (a + 1)), ∑ v ∈ range (min (5 - u) (b + 1)), s u v * c k (a - u) (b - v)

lemma sum_min {E} [AddCommMonoid E] (f : ℕ → E) (n a : ℕ) : ∑ u ∈ range (min n a), f u = ∑ u ∈ range n, if u < a then f u else 0 := by
  rw [← sum_filter]; congr 1; ext; /-> ⊢ a✝ ∈ range (min n a) ↔ a✝ ∈ {a_1 ∈ range n | a_1 < a} -/ simp

lemma Rep.stn {x : ℂ} (h : Rep γ w c x) (s : ℕ → ℕ → ℂ) :
    Rep γ w (stn s c) ((∑ u ∈ range 5, ∑ v ∈ range (5 - u), s u v * w ^ u * conj w ^ v) * x) := by
  have one := fun u v => (hasSum_shift (fun k a b => if u < a + 1 then if v < b + 1 then s u v * c k (a - u) (b - v) * term γ w k a b else 0 else 0)
    (fun k a b => s u v * w ^ u * conj w ^ v * (c k a b * term γ w k a b)) 0 u v (fun k a b n => by split_ifs <;> first | rfl | omega)
    (fun k a b => by rw [if_pos (by omega), if_pos (by omega)]; simp only [term, hol, Nat.add_sub_cancel, add_zero]; ring)).2 (HasSum.mul_left _ h)
  --> one : ∀ (u v : ℕ), HasSum (fun i => if u < i.2.1 + 1 then if v < i.2.2 + 1 then s u v * c i.1 (i.2.1 - u) (i.2.2 - v) * term γ w i.1 i.2.1 i.2.2 else 0 else 0) (s u v * w ^ u * (starRingEnd ℂ) w ^ v * x)
  simp only [sum_mul]
  --> ⊢ Rep γ w (RDM.stn s c) (∑ x_1 ∈ range 5, ∑ i ∈ range (5 - x_1), s x_1 i * w ^ x_1 * (starRingEnd ℂ) w ^ i * x)
  refine (hasSum_sum fun u _ => hasSum_sum fun v _ => one u v).congr_fun fun i => ?_
  --> i : ℕ × ℕ × ℕ
  --> ⊢ RDM.stn s c i.1 i.2.1 i.2.2 * term γ w i.1 i.2.1 i.2.2 = ∑ i_1 ∈ range 5, ∑ i_2 ∈ range (5 - i_1), if i_1 < i.2.1 + 1 then if i_2 < i.2.2 + 1 then s i_1 i_2 * c i.1 (i.2.1 - i_1) (i.2.2 - i_2) * term γ w i.1 i.2.1 i.2.2 else 0 else 0
  simp only [RDM.stn, sum_mul]
  --> ⊢ ∑ x ∈ range (min 5 (i.2.1 + 1)), ∑ i_1 ∈ range (min (5 - x) (i.2.2 + 1)), s x i_1 * c i.1 (i.2.1 - x) (i.2.2 - i_1) * term γ w i.1 i.2.1 i.2.2 = …
  simp only [sum_min, sum_ite_irrel, sum_const_zero]

/-- Without logarithms, the terms `(a, b)` and `(b, a)` are conjugate, and can cancel in the real part. -/
lemma Rep.fold {x : ℂ} (h : Rep γ w c x) (d : Disc γ w r) (o : ∀ k b, c (k + 1) 0 b = 0) (g : ℕ → ℕ → ℕ → ℝ) (g0 : ∀ k a b, 0 ≤ g k a b)
    (gz : ∀ k a b, ¬(k < K ∧ a < N ∧ b < B) → g k a b = 0)
    (hg : ∀ k a b, ¬(k = 0 ∧ a < b) → r ^ b * l1 (c k a b + if k = 0 then conj (c 0 b a) else 0) ≤ g k a b) :
    |x.re| ≤ ∑ k ∈ range K, wt r k * ∑ a ∈ range N, r ^ a * ∑ b ∈ range B, g k a b := by
  have r0 := d.r0
  --> r0 : 0 < r
  have s := Complex.hasSum_re h
  --> s : HasSum (fun x => (c x.1 x.2.1 x.2.2 * term γ w x.1 x.2.1 x.2.2).re) x.re
  have t := (s.summable.abs.of_norm_bounded (f := fun i : ℕ × ℕ × ℕ =>
    (if i.1 = 0 then if i.2.1 < i.2.2 then 1 else if i.2.1 = i.2.2 then 1 / 2 else 0 else 0 : ℝ) * (c i.1 i.2.1 i.2.2 * term γ w i.1 i.2.1 i.2.2).re)
    fun i => by rw [norm_mul]; exact mul_le_of_le_one_left (norm_nonneg _) (by split_ifs <;> norm_num)).hasSum
  --> t : HasSum (fun i => (if i.1 = 0 then if i.2.1 < i.2.2 then 1 else if i.2.1 = i.2.2 then 1 / 2 else 0 else 0) * (c i.1 i.2.1 i.2.2 * term γ w i.1 i.2.1 i.2.2).re) (∑' (b : ℕ × ℕ × ℕ), (if b.1 = 0 then if b.2.1 < b.2.2 then 1 else if b.2.1 = b.2.2 then 1 / 2 else 0 else 0) * (c b.1 b.2.1 b.2.2 * term γ w b.1 b.2.1 b.2.2).re)
  have u := (s.sub t).add (((Equiv.refl ℕ).prodCongr (Equiv.prodComm ℕ ℕ)).hasSum_iff.2 t)
  rw [sub_add_cancel] at u
  simp only [mul_sum]
  --> ⊢ |x.re| ≤ ∑ x ∈ range K, ∑ x_1 ∈ range N, ∑ i ∈ range B, wt r x * (r ^ x_1 * g x x_1 i)
  refine u.norm_le_of_bounded (hasSum_box (fun k a b => wt r k * (r ^ a * g k a b)) fun k a b n => by simp [gz k a b n]) fun ⟨k, a, b⟩ => ?_
  --> x✝ : ℕ × ℕ × ℕ;  k a b : ℕ  ⊢ (long)
  simp only [Function.comp, Equiv.prodCongr_apply, Prod.map, Equiv.refl_apply, Equiv.prodComm_apply, Prod.swap, Real.norm_eq_abs]
  --> ⊢ |(c k a b * term γ w k a b).re - (if k = 0 then if a < b then 1 else if a = b then 1 / 2 else 0 else 0) * (c k a b * term γ w k a b).re + (if k = 0 then if b < a then 1 else if b = a then 1 / 2 else 0 else 0) * (c k b a * term γ w k b a).re| ≤ wt r k * (r ^ a * g k a b)
  have := d.wt k; have := g0 k a b
  --> this✝ : 0 ≤ wt r k;  this : 0 ≤ g k a b
  have bd : ∀ z, (k = 0 ∨ 1 ≤ a) → r ^ b * l1 z ≤ g k a b → |(z * term γ w k a b).re| ≤ wt r k * (r ^ a * g k a b) := fun z e l => by
    --> z : ℂ;  e : k = 0 ∨ 1 ≤ a;  l : r ^ b * l1 z ≤ g k a b
    --> ⊢ |(z * term γ w k a b).re| ≤ wt r k * (r ^ a * g k a b)
    have := l1_nonneg z
    --> this : 0 ≤ l1 z
    grw [Complex.abs_re_le_norm, norm_mul, le_l1 z, d.term e, ← l]
    --> ⊢ l1 z * (r ^ a * wt r k * r ^ b) ≤ wt r k * (r ^ a * (r ^ b * l1 z))
    apply le_of_eq; /-> ⊢ l1 z * (r ^ a * wt r k * r ^ b) = wt r k * (r ^ a * (r ^ b * l1 z)) -/ ring
  have p : 0 ≤ wt r k * (r ^ a * g k a b) := by positivity
  obtain _ | k := k
  --> this✝ : 0 ≤ wt r 0;  this : 0 ≤ g 0 a b
  --> bd : ∀ (z : ℂ), 0 = 0 ∨ 1 ≤ a → r ^ b * l1 z ≤ g 0 a b → |(z * term γ w 0 a b).re| ≤ wt r 0 * (r ^ a * g 0 a b)
  --> p : 0 ≤ wt r 0 * (r ^ a * g 0 a b)
  --> ⊢ |(c 0 a b * term γ w 0 a b).re - (if 0 = 0 then … else 0) * (c 0 a b * term γ w 0 a b).re + (if 0 = 0 then … else 0) * (c 0 b a * term γ w 0 b a).re| ≤ wt r 0 * (r ^ a * g 0 a b)
  · have e : (c 0 b a * term γ w 0 b a).re = (conj (c 0 b a) * term γ w 0 a b).re := by
      rw [← Complex.conj_re]; congr 1; /-> ⊢ (starRingEnd ℂ) (c 0 b a * term γ w 0 b a) = (starRingEnd ℂ) (c 0 b a) * term γ w 0 a b -/ simp [term, hol, lg, mul_comm]
    simp only [if_true, e]
    --> ⊢ |(c 0 a b * term γ w 0 a b).re - (if a < b then 1 else if a = b then 1 / 2 else 0) * (c 0 a b * term γ w 0 a b).re + (if b < a then 1 else if b = a then 1 / 2 else 0) * ((starRingEnd ℂ) (c 0 b a) * term γ w 0 a b).re| ≤ wt r 0 * (r ^ a * g 0 a b)
    by_cases n : a < b
    --> n : a < b
    · rw [if_pos n, if_neg (by omega), if_neg (by omega)]; /-> ⊢ |(c 0 a b * term γ w 0 a b).re - 1 * (c 0 a b * term γ w 0 a b).re + 0 * …| ≤ wt r 0 * (r ^ a * g 0 a b) -/ simpa using p
    --> n : ¬a < b
    have b1 := bd _ (.inl rfl) (hg 0 a b (by omega))
    --> b1 : |((c 0 a b + if 0 = 0 then (starRingEnd ℂ) (c 0 b a) else 0) * term γ w 0 a b).re| ≤ wt r 0 * (r ^ a * g 0 a b)
    rw [if_pos rfl, add_mul, Complex.add_re] at b1
    --> b1 : |(c 0 a b * term γ w 0 a b).re + ((starRingEnd ℂ) (c 0 b a) * term γ w 0 a b).re| ≤ wt r 0 * (r ^ a * g 0 a b)
    obtain rfl | l := (not_lt.1 n).eq_or_lt
    --> this : 0 ≤ g 0 b b
    --> bd : ∀ (z : ℂ), 0 = 0 ∨ 1 ≤ b → r ^ b * l1 z ≤ g 0 b b → |(z * term γ w 0 b b).re| ≤ wt r 0 * (r ^ b * g 0 b b)
    --> p : 0 ≤ wt r 0 * (r ^ b * g 0 b b)
    --> e : (c 0 b b * term γ w 0 b b).re = ((starRingEnd ℂ) (c 0 b b) * term γ w 0 b b).re;  n : ¬b < b
    --> b1 : |(c 0 b b * term γ w 0 b b).re + ((starRingEnd ℂ) (c 0 b b) * term γ w 0 b b).re| ≤ wt r 0 * (r ^ b * g 0 b b)
    --> ⊢ |(c 0 b b * term γ w 0 b b).re - (if b < b then 1 else if b = b then 1 / 2 else 0) * (c 0 b b * term γ w 0 b b).re + (if b < b then 1 else if b = b then 1 / 2 else 0) * ((starRingEnd ℂ) (c 0 b b) * term γ w 0 b b).re| ≤ wt r 0 * (r ^ b * g 0 b b)
    · simp only [lt_irrefl, if_false, if_true]
      --> ⊢ |(c 0 b b * term γ w 0 b b).re - 1 / 2 * (c 0 b b * term γ w 0 b b).re + 1 / 2 * …| ≤ wt r 0 * (r ^ b * g 0 b b)
      rw [abs_le] at b1 ⊢; /-> b1 : -(wt r 0 * (r ^ b * g 0 b b)) ≤ … ∧ (c 0 b b * term γ w 0 b b).re + ((starRingEnd ℂ) (c 0 b b) * term γ w 0 b b).re ≤ wt r 0 * (r ^ b * g 0 b b)  ⊢ -(wt r 0 * (r ^ b * g 0 b b)) ≤ … ∧ (c 0 b b * term γ w 0 b b).re - 1 / 2 * (c 0 b b * term γ w 0 b b).re + 1 / 2 * ((starRingEnd ℂ) (c 0 b b) * term γ w 0 b b).re ≤ wt r 0 * (r ^ b * g 0 b b) -/ constructor <;> linarith [b1.1, b1.2]
    --> l : b < a
    · simpa only [if_neg n, if_neg l.ne', if_pos l, zero_mul, one_mul, sub_zero] using b1
  --> this✝ : 0 ≤ wt r (k + 1);  this : 0 ≤ g (k + 1) a b
  --> bd : ∀ (z : ℂ), k + 1 = 0 ∨ 1 ≤ a → r ^ b * l1 z ≤ g (k + 1) a b → |(z * term γ w (k + 1) a b).re| ≤ wt r (k + 1) * (r ^ a * g (k + 1) a b)
  --> p : 0 ≤ wt r (k + 1) * (r ^ a * g (k + 1) a b)
  --> ⊢ |(c (k + 1) a b * term γ w (k + 1) a b).re - (if k + 1 = 0 then … else 0) * (c (k + 1) a b * term γ w (k + 1) a b).re + (if k + 1 = 0 then … else 0) * (c (k + 1) b a * term γ w (k + 1) b a).re| ≤ wt r (k + 1) * (r ^ a * g (k + 1) a b)
  · simp only [Nat.add_one_ne_zero, if_false, zero_mul, sub_zero, add_zero]
    --> ⊢ |(c (k + 1) a b * term γ w (k + 1) a b).re| ≤ wt r (k + 1) * (r ^ a * g (k + 1) a b)
    obtain _ | a := a
    --> this : 0 ≤ g (k + 1) 0 b
    --> bd : ∀ (z : ℂ), k + 1 = 0 ∨ 1 ≤ 0 → r ^ b * l1 z ≤ g (k + 1) 0 b → |(z * term γ w (k + 1) 0 b).re| ≤ wt r (k + 1) * (r ^ 0 * g (k + 1) 0 b)
    --> p : 0 ≤ wt r (k + 1) * (r ^ 0 * g (k + 1) 0 b)
    --> ⊢ |(c (k + 1) 0 b * term γ w (k + 1) 0 b).re| ≤ wt r (k + 1) * (r ^ 0 * g (k + 1) 0 b)
    · simpa [o] using p
    --> this : 0 ≤ g (k + 1) (a + 1) b
    --> bd : ∀ (z : ℂ), k + 1 = 0 ∨ 1 ≤ a + 1 → r ^ b * l1 z ≤ g (k + 1) (a + 1) b → |(z * term γ w (k + 1) (a + 1) b).re| ≤ wt r (k + 1) * (r ^ (a + 1) * g (k + 1) (a + 1) b)
    --> p : 0 ≤ wt r (k + 1) * (r ^ (a + 1) * g (k + 1) (a + 1) b)
    --> ⊢ |(c (k + 1) (a + 1) b * term γ w (k + 1) (a + 1) b).re| ≤ wt r (k + 1) * (r ^ (a + 1) * g (k + 1) (a + 1) b)
    · exact bd _ (by omega) (by simpa using hg (k + 1) (a + 1) b (by omega))

/-! ### Restriction to the line `conj w = μ - w` -/

def bin (μ : ℂ) (d j : ℕ) : ℂ := (-1) ^ j * d.choose j * μ ^ (d - j)

def conv (μ : ℂ) (d : ℕ) (f : ℕ → ℂ) (m : ℕ) : ℂ := ∑ j ∈ range (min d m + 1), bin μ d j * f (m - j)

/-- The rows `b` from `s` to `s + n`, divided by `conj w ^ s`, as a polynomial in `w`. -/
def tc (μ : ℂ) (f : ℕ → ℕ → ℂ) (s n m : ℕ) : ℂ := ∑ t ∈ range n, conv μ t (fun a => f a (s + t)) m

section
open PowerSeries

lemma conv_eq (μ : ℂ) (d : ℕ) (f : ℕ → ℂ) (m : ℕ) : conv μ d f m = coeff m ((C μ - X) ^ d * PowerSeries.mk f) := by
  rw [conv, ← Nat.add_min_add_right, sum_min, sub_eq_neg_add, add_pow, sum_mul, map_sum]
  --> ⊢ (∑ u ∈ range (d + 1), if u < m + 1 then bin μ d u * f (m - u) else 0) = ∑ x ∈ range (d + 1), (coeff m) ((-X) ^ x * C μ ^ (d - x) * ↑(d.choose x) * PowerSeries.mk f)
  refine sum_congr rfl fun j _ => ?_
  --> j : ℕ;  x✝ : j ∈ range (d + 1)
  --> ⊢ (if j < m + 1 then bin μ d j * f (m - j) else 0) = (coeff m) ((-X) ^ j * C μ ^ (d - j) * ↑(d.choose j) * PowerSeries.mk f)
  rw [show (-X) ^ j * C μ ^ (d - j) * (d.choose j : ℂ⟦X⟧) * PowerSeries.mk f = C (bin μ d j) * (X ^ j * PowerSeries.mk f) by
    rw [neg_pow]; simp [bin]; ring, coeff_C_mul, coeff_X_pow_mul']
  --> ⊢ … = bin μ d j * if j ≤ m then (coeff (m - j)) (PowerSeries.mk f) else 0
  simp [Nat.lt_succ_iff]

lemma tc_eq (μ : ℂ) (f : ℕ → ℕ → ℂ) (s n : ℕ) :
    PowerSeries.mk (tc μ f s n) = ∑ t ∈ range n, (C μ - X) ^ t * PowerSeries.mk fun a => f a (s + t) := by
  ext m; /-> m : ℕ  ⊢ (coeff m) (PowerSeries.mk (tc μ f s n)) = (coeff m) (∑ t ∈ range n, …) -/ simp [tc, conv_eq]

lemma tc_block (μ : ℂ) (f : ℕ → ℕ → ℂ) (s l n m : ℕ) : tc μ f s (l * n) m = ∑ t ∈ range n, conv μ (l * t) (tc μ f (s + l * t) l) m := by
  simp only [conv_eq, ← map_sum]
  --> ⊢ tc μ f s (l * n) m = (coeff m) (∑ x ∈ range n, (C μ - X) ^ (l * x) * PowerSeries.mk (tc μ f (s + l * x) l))
  rw [← coeff_mk m (tc μ f s (l * n))]
  --> ⊢ (coeff m) (PowerSeries.mk (tc μ f s (l * n))) = …
  congr 1
  --> ⊢ PowerSeries.mk (tc μ f s (l * n)) = ∑ x ∈ range n, (C μ - X) ^ (l * x) * PowerSeries.mk (tc μ f (s + l * x) l)
  simp only [tc_eq]
  --> ⊢ (∑ t ∈ range (l * n), (C μ - X) ^ t * PowerSeries.mk fun a => f a (s + t)) = ∑ x ∈ range n, (C μ - X) ^ (l * x) * ∑ t ∈ range l, (C μ - X) ^ t * PowerSeries.mk fun a => f a (s + l * x + t)
  induction n with
  --> ⊢ (∑ t ∈ range (l * 0), …) = ∑ x ∈ range 0, …
  | zero => simp
  --> ih : (∑ t ∈ range (l * n), (C μ - X) ^ t * PowerSeries.mk fun a => f a (s + t)) = ∑ x ∈ range n, (C μ - X) ^ (l * x) * ∑ t ∈ range l, (C μ - X) ^ t * PowerSeries.mk fun a => f a (s + l * x + t)
  --> ⊢ (∑ t ∈ range (l * (n + 1)), …) = ∑ x ∈ range (n + 1), …
  | succ n ih => rw [mul_add_one, sum_range_add, ih, sum_range_succ]; /-> ⊢ ((∑ x ∈ range n, …) + ∑ x ∈ range l, (C μ - X) ^ (l * n + x) * PowerSeries.mk fun a => f a (s + (l * n + x))) = (∑ x ∈ range n, (C μ - X) ^ (l * x) * ∑ t ∈ range l, (C μ - X) ^ t * PowerSeries.mk fun a => f a (s + l * x + t)) + (C μ - X) ^ (l * n) * ∑ t ∈ range l, (C μ - X) ^ t * PowerSeries.mk fun a => f a (s + l * n + t) -/ simp only [mul_sum, pow_add, mul_assoc, add_assoc]

lemma tc_dx (μ : ℂ) (h : Tot c K N B) (o : ∀ k b, c (k + 1) 0 b = 0) (k m : ℕ) : tc μ (Dv 1 c k) 0 B m =
    (m + 1) * tc μ (c k) 0 B (m + 1) + tc μ (c (k + 1)) 0 B (m + 1) + 2 * tc μ (Db c k) 0 B m := by
  have h1 : ∀ t, conv μ t (fun a => c (k + 1) a t) (m + 1) = conv μ t (fun a => c (k + 1) (a + 1) t) m := fun t => by
    --> t : ℕ  ⊢ conv μ t (fun a => c (k + 1) a t) (m + 1) = conv μ t (fun a => c (k + 1) (a + 1) t) m
    rw [conv_eq, conv_eq, ← coeff_succ_mul_X m, mul_assoc]
    --> ⊢ (coeff (m + 1)) ((C μ - X) ^ t * PowerSeries.mk fun a => c (k + 1) a t) = (coeff (m + 1)) ((C μ - X) ^ t * ((PowerSeries.mk fun a => c (k + 1) (a + 1) t) * X))
    congr 2; /-> ⊢ (PowerSeries.mk fun a => c (k + 1) a t) = (PowerSeries.mk fun a => c (k + 1) (a + 1) t) * X -/ ext (_ | a) <;> simp [o]
  have h2 : ∀ t, (m + 1) * conv μ t (fun a => c k a t) (m + 1) =
      conv μ t (fun a => (a + 1) * c k (a + 1) t) m - t * conv μ (t - 1) (fun a => c k a t) m := fun t => by
    --> t : ℕ
    --> ⊢ (↑m + 1) * conv μ t (fun a => c k a t) (m + 1) = conv μ t (fun a => (↑a + 1) * c k (a + 1) t) m - ↑t * conv μ (t - 1) (fun a => c k a t) m
    simp only [conv_eq]
    --> ⊢ (↑m + 1) * (coeff (m + 1)) ((C μ - X) ^ t * PowerSeries.mk fun a => c k a t) = (coeff m) ((C μ - X) ^ t * PowerSeries.mk fun a => (↑a + 1) * c k (a + 1) t) - ↑t * (coeff m) ((C μ - X) ^ (t - 1) * PowerSeries.mk fun a => c k a t)
    rw [mul_comm, ← coeff_derivative, ← coeff_C_mul, ← map_sub,
      show (PowerSeries.mk fun a => (a + 1) * c k (a + 1) t) = derivative ℂ (PowerSeries.mk fun a => c k a t) by ext; /-> ⊢ (coeff n✝) … = (coeff n✝) ((d⁄dX ℂ) (PowerSeries.mk fun a => c k a t)) -/ simp [coeff_derivative, mul_comm]]
    --> ⊢ (coeff m) ((d⁄dX ℂ) …) = (coeff m) ((C μ - X) ^ t * (d⁄dX ℂ) (PowerSeries.mk fun a => c k a t) - C ↑t * …)
    congr 1; simp; /-> ⊢ … + -((PowerSeries.mk fun a => c k a t) * (↑t * (C μ - X) ^ (t - 1))) = (C μ - X) ^ t * (d⁄dX ℂ) (PowerSeries.mk fun a => c k a t) - ↑t * … -/ ring
  have h3 : ∑ t ∈ range B, t * conv μ (t - 1) (fun a => c k a t) m = tc μ (Db c k) 0 B m := by
    have := (sum_range_succ (fun t => t * conv μ (t - 1) (fun a => c k a t) m) B).symm.trans (sum_range_succ' _ B)
    --> this : ∑ x ∈ range B, ↑x * conv μ (x - 1) (fun a => c k a x) m + ↑B * conv μ (B - 1) (fun a => c k a B) m = ∑ k_1 ∈ range B, ↑(k_1 + 1) * conv μ (k_1 + 1 - 1) (fun a => c k a (k_1 + 1)) m + ↑0 * conv μ (0 - 1) (fun a => c k a 0) m
    simpa [fun a => h k a B (by omega), tc, Db, conv, mul_sum, mul_left_comm] using this
  have h4 : tc μ (Dv 1 c k) 0 B m = ∑ t ∈ range B, conv μ t (fun a => (a + 1) * c k (a + 1) t) m +
      ∑ t ∈ range B, conv μ t (fun a => c (k + 1) (a + 1) t) m + tc μ (Db c k) 0 B m := by
    simp only [tc, conv, Dv, map_one, one_mul, mul_add, sum_add_distrib, zero_add]
  rw [h4, ← h3]
  --> ⊢ ∑ t ∈ range B, conv μ t (fun a => (↑a + 1) * c k (a + 1) t) m + ∑ t ∈ range B, conv μ t (fun a => c (k + 1) (a + 1) t) m + ∑ t ∈ range B, ↑t * conv μ (t - 1) (fun a => c k a t) m = … + 2 * ∑ t ∈ range B, ↑t * conv μ (t - 1) (fun a => c k a t) m
  simp only [tc, zero_add, mul_sum _ _ ((m : ℂ) + 1), h1, h2, sum_sub_distrib]; /-> ⊢ … = ∑ t ∈ range B, conv μ t (fun a => (↑a + 1) * c k (a + 1) t) m - … + ∑ t ∈ range B, conv μ t (fun a => c (k + 1) (a + 1) t) m + 2 * ∑ t ∈ range B, ↑t * conv μ (t - 1) (fun a => c k a t) m -/ ring
end

lemma Tot.tc_zero (h : Tot c K N B) (μ : ℂ) {k m : ℕ} (n : ¬(k < K ∧ m < N)) (l : ℕ) : tc μ (c k) 0 l m = 0 :=
  sum_eq_zero fun t _ => sum_eq_zero fun j hj => mul_eq_zero_of_right _ (h _ _ _ (by have := mem_range.1 hj; /-> this : j < min t m + 1  ⊢ ¬(k < K ∧ m - j + (0 + t) < N ∧ 0 + t < B) -/ omega))

lemma conv_hasSum {f : ℕ → ℂ} {v : ℂ} (h : HasSum (fun a => f a * w ^ a) v) (μ : ℂ) (d : ℕ) :
    HasSum (fun m => conv μ d f m * w ^ m) ((μ - w) ^ d * v) := by
  simp only [conv, ← Nat.add_min_add_right, sum_min, sub_eq_neg_add μ, add_pow, sum_mul]
  --> ⊢ HasSum (fun m => ∑ i ∈ range (d + 1), (if i < m + 1 then bin μ d i * f (m - i) else 0) * w ^ m) (∑ i ∈ range (d + 1), (-w) ^ i * μ ^ (d - i) * ↑(d.choose i) * v)
  refine hasSum_sum fun j _ => ?_
  --> j : ℕ;  x✝ : j ∈ range (d + 1)
  --> ⊢ HasSum (fun m => (if j < m + 1 then bin μ d j * f (m - j) else 0) * w ^ m) ((-w) ^ j * μ ^ (d - j) * ↑(d.choose j) * v)
  rw [← hasSum_nat_add_iff' j, sum_eq_zero fun m hm => by rw [if_neg (by have := mem_range.1 hm; omega), zero_mul], sub_zero]
  --> ⊢ HasSum (fun n => (if j < n + j + 1 then bin μ d j * f (n + j - j) else 0) * w ^ (n + j)) …
  refine (h.mul_left _).congr_fun fun a => ?_
  --> a : ℕ  ⊢ (if j < a + j + 1 then bin μ d j * f (a + j - j) else 0) * w ^ (a + j) = … * (f a * w ^ a)
  rw [if_pos (by omega), Nat.add_sub_cancel, bin, neg_pow w]; /-> ⊢ (-1) ^ j * ↑(d.choose j) * μ ^ (d - j) * f a * w ^ (a + j) = (-1) ^ j * w ^ j * μ ^ (d - j) * ↑(d.choose j) * (f a * w ^ a) -/ ring

lemma Tot.line (h : Tot c K N B) {μ : ℂ} (e : conj w = μ - w) :
    U γ c w = ∑ k ∈ range K, (∑ m ∈ range N, tc μ (c k) 0 B m * w ^ m) * lg (Complex.log (γ * w)) k := by
  rw [h.eq]
  --> ⊢ ∑ k ∈ range K, ∑ a ∈ range N, ∑ b ∈ range B, c k a b * term γ w k a b = …
  refine sum_congr rfl fun k _ => ?_
  --> k : ℕ;  x✝ : k ∈ range K
  --> ⊢ ∑ a ∈ range N, ∑ b ∈ range B, c k a b * term γ w k a b = (∑ m ∈ range N, tc μ (c k) 0 B m * w ^ m) * lg (Complex.log (γ * w)) k
  have a := hasSum_sum (s := range B) fun b _ => conv_hasSum (w := w) (f := fun a => c k a b)
    (hasSum_sum_of_ne_finset_zero (s := range N) fun a ha => by rw [h k a b (by simp at ha; omega), zero_mul]) μ b
  --> a : HasSum (fun b => ∑ i ∈ range B, conv μ i (fun a => c k a i) b * w ^ b) (∑ i ∈ range B, (μ - w) ^ i * ∑ b ∈ range N, c k b i * w ^ b)
  have b : HasSum (fun m => tc μ (c k) 0 B m * w ^ m) _ :=
    hasSum_sum_of_ne_finset_zero (s := range N) fun m hm => by rw [h.tc_zero μ (by simp at hm; omega), zero_mul]
  --> b : HasSum (fun m => tc μ (c k) 0 B m * w ^ m) (∑ b ∈ range N, tc μ (c k) 0 B b * w ^ b)
  rw [b.unique (a.congr_fun fun m => by simp only [tc, zero_add, sum_mul]), sum_comm]
  --> ⊢ ∑ y ∈ range B, ∑ x ∈ range N, c k x y * term γ w k x y = (∑ i ∈ range B, (μ - w) ^ i * ∑ b ∈ range N, c k b i * w ^ b) * lg (Complex.log (γ * w)) k
  simp only [mul_sum, sum_mul, term, hol, e]
  --> ⊢ ∑ x ∈ range B, ∑ x_1 ∈ range N, c k x_1 x * (w ^ x_1 * lg (Complex.log (γ * w)) k * (μ - w) ^ x) = ∑ x ∈ range B, ∑ i ∈ range N, (μ - w) ^ x * (c k i x * w ^ i) * lg (Complex.log (γ * w)) k
  exact sum_congr rfl fun _ _ => sum_congr rfl fun _ _ => by ring

/-! ### A holomorphic function whose real part is small at the nodes -/

theorem interpolate {n : ℕ} {x : ℕ → ℝ} {P : ℕ → ℝ} {Λ R M t : ℝ} {f : ℂ → ℂ} {i : ℕ} (hi : i < n) (R1 : 1 < R) (ht : |t| ≤ 1)
    (hx : ∀ j < n, |x j| ≤ 1 ∧ 0 < P j ∧ P j = ∏ k ∈ (range n).erase j, |x j - x k| ∧ x (n - 1 - j) = -x j)
    (hΛ : ∀ j < n, ∏ k ∈ (range n).erase j, |t - x k| ≤ Λ * P j)
    (hf : ∀ z : ℂ, ‖z‖ ≤ R → DifferentiableAt ℂ f z ∧ ‖f z‖ ≤ M) :
    |(f t).re| ≤ Λ * (∑ j ∈ range n, |(f (x j)).re| + 2 * P i * R / (R - 1) / √(∏ k ∈ range n, (R * R - x k * x k)) * M) := by
  simp only [← mem_range (n := n)] at hx hΛ hi
  --> hx : ∀ j ∈ range n, |x j| ≤ 1 ∧ 0 < P j ∧ P j = ∏ k ∈ (range n).erase j, |x j - x k| ∧ x (n - 1 - j) = -x j
  --> hΛ : ∀ j ∈ range n, ∏ k ∈ (range n).erase j, |t - x k| ≤ Λ * P j;  hi : i ∈ range n
  have R0 : 0 < R := by linarith
  have R2 : 0 < R - 1 := by linarith
  set l : ℕ → ℂ → ℂ := fun j z => (∏ k ∈ (range n).erase j, (z - x k)) / ∏ k ∈ (range n).erase j, ((x j : ℂ) - x k)
  set ω : ℂ → ℂ := fun z => ∏ k ∈ range n, (z - x k)
  have inj : Set.InjOn (fun j => (x j : ℂ)) (range n) := fun j hj k hk e => by
    --> j : ℕ;  hj : j ∈ ↑(range n);  k : ℕ;  hk : k ∈ ↑(range n)
    --> e : (fun j => ↑(x j)) j = (fun j => ↑(x j)) k  ⊢ j = k
    by_contra ne
    --> ne : ¬j = k  ⊢ False
    obtain ⟨-, a, b, -⟩ := hx j hj
    --> a : 0 < P j;  b : P j = ∏ k ∈ (range n).erase j, |x j - x k|
    exact a.ne' (b.trans (prod_eq_zero (mem_erase.2 ⟨Ne.symm ne, hk⟩) (by simp [Complex.ofReal_injective e])))
  have one : ∀ z, ∑ j ∈ range n, l j z = 1 := fun z => by
    --> z : ℂ  ⊢ ∑ j ∈ range n, l j z = 1
    have := congrArg (Polynomial.eval z) (Lagrange.sum_basis inj ⟨i, hi⟩)
    --> this : Polynomial.eval z (∑ j ∈ range n, Lagrange.basis (range n) (fun j => ↑(x j)) j) = Polynomial.eval z 1
    simpa [Polynomial.eval_finsetSum, Lagrange.basis, Lagrange.basisDivisor, Polynomial.eval_prod, l, prod_mul_distrib, div_eq_inv_mul] using this
  have pos : 0 < √(∏ k ∈ range n, (R * R - x k * x k)) :=
    Real.sqrt_pos.2 (prod_pos fun k hk => by nlinarith [abs_le.1 (hx k hk).1])
  have big : ∀ z : ℂ, ‖z‖ = R → √(∏ k ∈ range n, (R * R - x k * x k)) ≤ ‖ω z‖ := fun z hz => by
    --> z : ℂ;  hz : ‖z‖ = R  ⊢ √(∏ k ∈ range n, (R * R - x k * x k)) ≤ ‖ω z‖
    refine Real.sqrt_le_iff.2 ⟨norm_nonneg _, ?_⟩
    --> ⊢ ∏ k ∈ range n, (R * R - x k * x k) ≤ ‖ω z‖ ^ 2
    rw [pow_two, ← norm_mul]
    --> ⊢ ∏ k ∈ range n, (R * R - x k * x k) ≤ ‖ω z * ω z‖
    nth_rewrite 1 [show ω z = _ from (prod_range_reflect _ n).symm]
    --> ⊢ ∏ k ∈ range n, (R * R - x k * x k) ≤ ‖(∏ j ∈ range n, (z - ↑(x (n - 1 - j)))) * ω z‖
    rw [← prod_mul_distrib, norm_prod]
    --> ⊢ ∏ k ∈ range n, (R * R - x k * x k) ≤ ∏ b ∈ range n, ‖(z - ↑(x (n - 1 - b))) * (z - ↑(x b))‖
    refine prod_le_prod (fun k hk => by nlinarith [abs_le.1 (hx k hk).1]) fun k hk => ?_
    --> k : ℕ;  hk : k ∈ range n  ⊢ R * R - x k * x k ≤ ‖(z - ↑(x (n - 1 - k))) * (z - ↑(x k))‖
    rw [(hx k hk).2.2.2, show (z - (-x k : ℝ)) * (z - x k) = z * z - x k * x k by push_cast; /-> ⊢ (z - -↑(x k)) * (z - ↑(x k)) = z * z - ↑(x k) * ↑(x k) -/ ring]
    --> ⊢ R * R - x k * x k ≤ ‖z * z - ↑(x k) * ↑(x k)‖
    simpa [hz] using norm_sub_norm_le (z * z) (x k * x k)
  have far : ∀ z : ℂ, ‖z‖ = R → ∀ s : ℝ, |s| ≤ 1 → R - 1 ≤ ‖z - s‖ := fun z hz s hs => by
    --> z : ℂ;  hz : ‖z‖ = R;  s : ℝ;  hs : |s| ≤ 1  ⊢ R - 1 ≤ ‖z - ↑s‖
    grw [← norm_sub_norm_le, hz, Complex.norm_real, Real.norm_eq_abs, hs]
  have ne := fun z hz s hs => norm_pos_iff.1 (R2.trans_le (far z hz s hs))
  --> ne : ∀ (z : ℂ), ‖z‖ = R → ∀ (s : ℝ), |s| ≤ 1 → z - ↑s ≠ 0
  have df : DifferentiableOn ℂ f (Metric.closedBall 0 R) := fun z hz => (hf z (mem_closedBall_zero_iff.1 hz)).1.differentiableWithinAt
  have ci : ∀ s : ℝ, |s| ≤ 1 → CircleIntegrable (fun z => (z - s)⁻¹ • f z) 0 R := fun s hs =>
    (((continuousOn_id.sub continuousOn_const).inv₀ fun z hz => ne z (mem_sphere_zero_iff_norm.1 hz) s hs).smul
      (df.continuousOn.mono Metric.sphere_subset_closedBall)).circleIntegrable R0.le
  have ca := fun (s : ℝ) (hs : |s| ≤ 1) => df.circleIntegral_sub_inv_smul (w := s) (by simpa using hs.trans_lt R1)
  --> ca : ∀ (s : ℝ), |s| ≤ 1 → ∮ (z : ℂ) in C(0, R), (z - ↑s)⁻¹ • f z = (2 * ↑Real.pi * I) • f ↑s
  have e : ∮ z in C(0, R), ∑ j ∈ range n, l j t * ((z - t)⁻¹ • f z - (z - x j)⁻¹ • f z) =
      2 * Real.pi * I * (f t - ∑ j ∈ range n, l j t * f (x j)) := by
    rw [circleIntegral.integral_fun_sum fun j hj => by exact IntervalIntegrable.const_mul (IntervalIntegrable.sub (ci t ht) (ci _ (hx j hj).1)) _,
      ← one_mul (f t), ← one t, sum_mul, ← sum_sub_distrib, mul_sum]
    --> ⊢ ∑ i ∈ range n, ∮ (z : ℂ) in C(0, R), l i ↑t * ((z - ↑t)⁻¹ • f z - (z - ↑(x i))⁻¹ • f z) = ∑ i ∈ range n, 2 * ↑Real.pi * I * (l i ↑t * f ↑t - l i ↑t * f ↑(x i))
    refine sum_congr rfl fun j hj => ?_
    --> j : ℕ;  hj : j ∈ range n
    --> ⊢ ∮ (z : ℂ) in C(0, R), l j ↑t * ((z - ↑t)⁻¹ • f z - (z - ↑(x j))⁻¹ • f z) = 2 * ↑Real.pi * I * (l j ↑t * f ↑t - l j ↑t * f ↑(x j))
    rw [circleIntegral.integral_const_mul, circleIntegral.integral_sub (ci t ht) (ci _ (hx j hj).1), ca t ht, ca _ (hx j hj).1]
    --> ⊢ l j ↑t * ((2 * ↑Real.pi * I) • f ↑t - (2 * ↑Real.pi * I) • f ↑(x j)) = …
    simp only [smul_eq_mul]; /-> ⊢ l j ↑t * (2 * ↑Real.pi * I * f ↑t - 2 * ↑Real.pi * I * f ↑(x j)) = … -/ ring
  have small : ‖ω t‖ ≤ 2 * (Λ * P i) := by
    simp only [ω, norm_prod, ← Complex.ofReal_sub, Complex.norm_real, Real.norm_eq_abs]
    --> ⊢ ∏ x_1 ∈ range n, |t - x x_1| ≤ 2 * (Λ * P i)
    rw [← mul_prod_erase _ _ hi]
    --> ⊢ |t - x i| * ∏ x_1 ∈ (range n).erase i, |t - x x_1| ≤ 2 * (Λ * P i)
    exact mul_le_mul (by linarith [abs_sub t (x i), (hx i hi).1]) (hΛ i hi) (by positivity) zero_le_two
  have LP := (norm_nonneg _).trans small
  --> LP : 0 ≤ 2 * (Λ * P i)
  have b := circleIntegral.norm_integral_le_of_norm_le_const (c := 0)
    (f := fun z => ∑ j ∈ range n, l j t * ((z - t)⁻¹ • f z - (z - x j)⁻¹ • f z))
    (C := 2 * (Λ * P i) / (R - 1) / √(∏ k ∈ range n, (R * R - x k * x k)) * M) R0.le fun z hz => by
      --> z : ℂ;  hz : z ∈ Metric.sphere 0 R
      --> ⊢ ‖∑ j ∈ range n, l j ↑t * ((z - ↑t)⁻¹ • f z - (z - ↑(x j))⁻¹ • f z)‖ ≤ 2 * (Λ * P i) / (R - 1) / … * M
      rw [mem_sphere_zero_iff_norm] at hz
      --> hz : ‖z‖ = R
      rw [sum_congr rfl (g := fun j => l j z * (ω t / (z - t) / ω z * f z)) fun j hj => ?_]
      --> ⊢ ‖∑ j ∈ range n, l j z * (ω ↑t / (z - ↑t) / ω z * f z)‖ ≤ …
      · grw [← sum_mul, one, one_mul, norm_mul, norm_div, norm_div, (hf z hz.le).2]
        --> ⊢ ‖ω ↑t‖ / ‖z - ↑t‖ / ‖ω z‖ * M ≤ 2 * (Λ * P i) / (R - 1) / √(∏ k ∈ range n, (R * R - x k * x k)) * M
        have := (norm_nonneg _).trans (hf z hz.le).2
        --> this : 0 ≤ M
        gcongr
        --> ⊢ R - 1 ≤ ‖z - ↑t‖
        exacts [far z hz t ht, big z hz]
      --> j : ℕ;  hj : j ∈ range n
      --> ⊢ l j ↑t * ((z - ↑t)⁻¹ • f z - (z - ↑(x j))⁻¹ • f z) = l j z * (ω ↑t / (z - ↑t) / ω z * f z)
      · have a := ne z hz t ht
        --> a : z - ↑t ≠ 0
        have b := norm_pos_iff.1 (pos.trans_le (big z hz))
        --> b : ω z ≠ 0
        simp only [ω, l, ← mul_prod_erase _ _ hj, smul_eq_mul] at b ⊢
        --> b : (z - ↑(x j)) * ∏ k ∈ (range n).erase j, (z - ↑(x k)) ≠ 0
        --> ⊢ ((∏ k ∈ (range n).erase j, (↑t - ↑(x k))) / ∏ k ∈ (range n).erase j, (↑(x j) - ↑(x k))) * ((z - ↑t)⁻¹ * f z - (z - ↑(x j))⁻¹ * f z) = ((∏ k ∈ (range n).erase j, (z - ↑(x k))) / ∏ k ∈ (range n).erase j, (↑(x j) - ↑(x k))) * (((↑t - ↑(x j)) * ∏ k ∈ (range n).erase j, (↑t - ↑(x k))) / (z - ↑t) / ((z - ↑(x j)) * ∏ k ∈ (range n).erase j, (z - ↑(x k))) * f z)
        obtain ⟨b, c⟩ := mul_ne_zero_iff.1 b
        --> b : z - ↑(x j) ≠ 0;  c : ∏ k ∈ (range n).erase j, (z - ↑(x k)) ≠ 0
        field_simp; /-> ⊢ … * f z * (z - ↑(x j) - (z - ↑t)) / … = (∏ k ∈ (range n).erase j, (↑t - ↑(x k))) * f z * (↑t - ↑(x j)) / … -/ ring
  --> b : ‖∮ (z : ℂ) in C(0, R), ∑ j ∈ range n, l j ↑t * ((z - ↑t)⁻¹ • f z - (z - ↑(x j))⁻¹ • f z)‖ ≤ 2 * Real.pi * R * (2 * (Λ * P i) / (R - 1) / √(∏ k ∈ range n, (R * R - x k * x k)) * M)
  rw [e] at b
  --> b : ‖2 * ↑Real.pi * I * (f ↑t - ∑ j ∈ range n, l j ↑t * f ↑(x j))‖ ≤ …
  simp only [norm_mul, Complex.norm_I, Complex.norm_real, Real.norm_of_nonneg Real.pi_pos.le, Complex.norm_ofNat, mul_one] at b
  --> b : 2 * Real.pi * ‖f ↑t - ∑ j ∈ range n, l j ↑t * f ↑(x j)‖ ≤ …
  rw [mul_assoc _ R, mul_le_mul_iff_right₀ (by positivity)] at b
  --> b : ‖f ↑t - ∑ j ∈ range n, l j ↑t * f ↑(x j)‖ ≤ R * (2 * (Λ * P i) / (R - 1) / √(∏ k ∈ range n, (R * R - x k * x k)) * M)
  have s : |(∑ j ∈ range n, l j t * f (x j)).re| ≤ Λ * ∑ j ∈ range n, |(f (x j)).re| := by
    grw [Complex.re_sum, abs_sum_le_sum_abs, mul_sum]
    --> ⊢ ∑ i ∈ range n, |(l i ↑t * f ↑(x i)).re| ≤ ∑ i ∈ range n, Λ * |(f ↑(x i)).re|
    refine sum_le_sum fun j hj => ?_
    --> j : ℕ;  hj : j ∈ range n  ⊢ |(l j ↑t * f ↑(x j)).re| ≤ Λ * |(f ↑(x j)).re|
    simp only [l, ← Complex.ofReal_sub, ← Complex.ofReal_prod, ← Complex.ofReal_div, Complex.re_ofReal_mul, abs_mul, abs_div, abs_prod]
    --> ⊢ ((∏ x_1 ∈ (range n).erase j, |t - x x_1|) / ∏ x_1 ∈ (range n).erase j, |x j - x x_1|) * |(f ↑(x j)).re| ≤ Λ * |(f ↑(x j)).re|
    gcongr
    --> ⊢ (∏ x_1 ∈ (range n).erase j, |t - x x_1|) / ∏ x_1 ∈ (range n).erase j, |x j - x x_1| ≤ Λ
    rw [← (hx j hj).2.2.1, div_le_iff₀ (hx j hj).2.1]; /-> ⊢ ∏ x_1 ∈ (range n).erase j, |t - x x_1| ≤ Λ * P j -/ exact hΛ j hj
  rw [← sub_add_cancel (f t) (∑ j ∈ range n, l j t * f (x j)), Complex.add_re]
  --> ⊢ |(f ↑t - ∑ j ∈ range n, l j ↑t * f ↑(x j)).re + (∑ j ∈ range n, l j ↑t * f ↑(x j)).re| ≤ …
  grw [abs_add_le, s, Complex.abs_re_le_norm (_ - _), b]
  --> ⊢ R * (2 * (Λ * P i) / (R - 1) / … * M) + Λ * ∑ j ∈ range n, |(f ↑(x j)).re| ≤ Λ * (∑ j ∈ range n, |(f ↑(x j)).re| + 2 * P i * R / (R - 1) / √(∏ k ∈ range n, (R * R - x k * x k)) * M)
  apply le_of_eq; /-> ⊢ R * (2 * (Λ * P i) / (R - 1) / √(∏ k ∈ range n, (R * R - x k * x k)) * M) + Λ * ∑ j ∈ range n, |(f ↑(x j)).re| = Λ * (∑ j ∈ range n, |(f ↑(x j)).re| + 2 * P i * R / (R - 1) / √(∏ k ∈ range n, (R * R - x k * x k)) * M) -/ ring

end RDM
end

/-! ## The pieces that numerics.py describes -/
noncomputable section
namespace Numerics
open Finset ComplexConjugate RDM
open Complex (I)

attribute [local irreducible] place envelope

def cx (f : ℕ → ℝ) : ℂ := ⟨f 0, f 1⟩
def co (p : ℕ) : Coef := fun k a b => cx fun e => val (code p k a b e)
def gam (p : ℕ) : ℂ := ⟨sgn (side p 0), -sgn (side p 1)⟩
def wz (p : ℕ) (x y : ℝ) : ℂ := ⟨x - X (centre p 0), y - X (centre p 1)⟩
def dco (p : ℕ) : ℕ → Coef
  | 0 => co p
  | f + 1 => Dv 1 (dco p f)
/-- Piece `p`, differentiated `f` times in `x`. -/
def F (f p : ℕ) : Fn := fun x y => (U (gam p) (dco p f) (wz p x y)).re

lemma cx_sum (s : Finset ℕ) (f : ℕ → ℕ → ℝ) : cx (fun e => ∑ i ∈ s, f i e) = ∑ i ∈ s, cx (f i) := by
  apply Complex.ext <;> simp [cx]
lemma cx_mul (a : ℝ) (f : ℕ → ℝ) : cx (fun e => a * f e) = a * cx f := by apply Complex.ext <;> simp [cx]
lemma cx_add (f g : ℕ → ℝ) : cx (fun e => f e + g e) = cx f + cx g := rfl
lemma cx_ite (P : Prop) [Decidable P] (f : ℕ → ℝ) : cx (fun e => if P then 0 else f e) = if P then 0 else cx f := by
  split_ifs <;> rfl
lemma cx_cmul (f g : ℕ → ℝ) : cx (cmul (f 0) (f 1) (g 0) (g 1)) = cx f * cx g := rfl

lemma sgn_eq (c : ℕ) : sgn c = (-1) ^ c := by
  rw [sgn, neg_one_pow_eq_ite]; simp only [Nat.even_iff]

lemma sgn_cases (c : ℕ) : sgn c = 1 ∨ sgn c = -1 := by unfold sgn; split_ifs <;> simp

lemma val_eq (c : ℕ) : val c = sgn (c % 2) * T (c / 2) := by simp [val, sgn]

lemma val_flip (c s : ℕ) : val (flip c s) = (-1) ^ s * val c := by
  rw [val_eq, val_eq, show flip c s / 2 = c / 2 by unfold flip; omega, show flip c s % 2 = (c + s) % 2 by unfold flip; /-> ⊢ (2 * (c / 2) + (c + s) % 2) % 2 = (c + s) % 2 -/ omega]
  --> ⊢ sgn ((c + s) % 2) * T (c / 2) = (-1) ^ s * (sgn (c % 2) * T (c / 2))
  simp only [sgn_eq, ← neg_one_pow_eq_pow_mod_two]; /-> ⊢ (-1) ^ (c + s) * T (c / 2) = (-1) ^ s * ((-1) ^ c * T (c / 2)) -/ ring

lemma val_rot (p k a b j : ℕ) : val (rot p k a b j) = (co p k a b * I ^ j).re := by
  rw [rot, val_flip, show I ^ j = ((-1) ^ (j / 2) : ℝ) * I ^ (j % 2) by push_cast; /-> ⊢ I ^ j = (-1) ^ (j / 2) * I ^ (j % 2) -/ rw [← Complex.I_sq, ← pow_mul, ← pow_add, Nat.div_add_mod],
    mul_left_comm, Complex.re_ofReal_mul, show (j + 1) / 2 = j / 2 + j % 2 by omega]
  --> ⊢ (-1) ^ (j / 2 + j % 2) * val (code p k a b (j % 2)) = (-1) ^ (j / 2) * (co p k a b * I ^ (j % 2)).re
  rcases Nat.mod_two_eq_zero_or_one j with h | h <;> simp [h, co, cx, pow_succ]

lemma near_iff (p k a b d : ℕ) : near p k a b d = 0 ↔ ¬(6 * k ≤ a + d ∧ b < wid p k (a + b - d) + d) := by simp only [near, ite_eq_right_iff, one_ne_zero, imp_false]

lemma wid_zero {p k n : ℕ} (h : ¬(k < logs p ∧ n < degrees p)) : wid p k n = 0 := if_neg h

lemma code_zero {p k a b : ℕ} (h : ¬(6 * k ≤ a ∧ b < wid p k (a + b))) (e : ℕ) : code p k a b e = 0 := if_pos ((near_iff ..).2 h)

lemma co_zero (t : T 0 = 0) {p k a b : ℕ} (h : ¬(6 * k ≤ a ∧ b < wid p k (a + b))) : co p k a b = 0 := by
  apply Complex.ext <;> simp [co, cx, code_zero h, val, t]

structure Sound (p : ℕ) : Prop where
  t : T 0 = 0
  r0 : 0 < rad p
  r1 : rad p ≤ 1 / 2
  anti : ∀ k n k' n', k ≤ k' → n ≤ n' → wid p k' n' ≤ wid p k n
  top : wid p 0 0 ≤ width p
  b1 : width p ≤ block p 0 * block p 1 * block p 8 * block p 2
  b2 : degrees p ≤ 2 * block p 3 * block p 4
  b3 : block p 4 ≤ block p 5 * block p 6
  b4 : block p 6 ≤ block p 5 * block p 7

variable {p q : ℕ} {x y : ℝ}

lemma Sound.le (s : Sound p) (k n : ℕ) : wid p k n ≤ width p := (s.anti 0 0 k n k.zero_le n.zero_le).trans s.top

lemma Sound.tot (s : Sound p) : ∀ f, Tot (dco p f) (logs p) (degrees p) (width p)
  | 0 => fun k a b n => co_zero s.t (by have := s.le k (a + b); have := @wid_zero p k (a + b); /-> this✝ : wid p k (a + b) ≤ width p;  this : ¬(k < logs p ∧ a + b < degrees p) → wid p k (a + b) = 0  ⊢ ¬(6 * k ≤ a ∧ b < wid p k (a + b)) -/ omega)
  | f + 1 => (s.tot f).dv 1

lemma gam_norm (p : ℕ) : 1 ≤ ‖gam p‖ ∧ ‖gam p‖ ≤ 2 := by
  have a := Complex.abs_re_le_norm (gam p)
  --> a : |(gam p).re| ≤ ‖gam p‖
  have b := le_l1 (gam p)
  --> b : ‖gam p‖ ≤ l1 (gam p)
  have e : |(gam p).re| = 1 ∧ |(gam p).im| = 1 := by simp [gam, sgn_eq]
  rw [l1] at b; /-> b : ‖gam p‖ ≤ |(gam p).re| + |(gam p).im| -/ constructor <;> linarith [e.1, e.2]

/-- Where a piece can be used. -/
def Dom (p : ℕ) (x y : ℝ) : Prop := ‖wz p x y‖ ≤ rad p ∧
  (logs p ≤ 1 ∨ 0 ≤ sgn (side p 0) * (x - X (centre p 0))) ∧ (logs p ≤ 1 ∨ 0 ≤ sgn (side p 1) * (y - X (centre p 1)))

lemma Sound.disc (s : Sound p) (d : Dom p x y) : Disc (gam p) (wz p x y) (rad p) := ⟨gam_norm p, d.1, s.r0, s.r1⟩

lemma Sound.ok (s : Sound p) (d : Dom p x y) : Ok (gam p) (wz p x y) (co p) 6 := by
  refine fun k a b => or_iff_not_imp_left.2 fun z => or_iff_not_imp_left.2 fun k0 => ?_
  --> k a b : ℕ;  z : ¬co p k a b = 0;  k0 : ¬k = 0
  --> ⊢ 6 ≤ a ∧ (gam p * wz p x y ∈ Complex.slitPlane ∨ wz p x y = 0)
  have h1 := not_not.1 (mt (co_zero s.t) z)
  --> h1 : 6 * k ≤ a ∧ b < wid p k (a + b)
  have h2 := not_not.1 (mt (s.tot 0 k a b) z)
  --> h2 : k < logs p ∧ a + b < degrees p ∧ b < width p
  have u := d.2.1.resolve_left (by omega)
  --> u : 0 ≤ sgn (side p 0) * (x - X (centre p 0))
  have v := d.2.2.resolve_left (by omega)
  --> v : 0 ≤ sgn (side p 1) * (y - X (centre p 1))
  refine ⟨by omega, or_iff_not_imp_left.2 fun n => ?_⟩
  --> n : gam p * wz p x y ∉ Complex.slitPlane  ⊢ wz p x y = 0
  have g : gam p ≠ 0 := norm_pos_iff.1 (by linarith [(gam_norm p).1])
  simp only [Complex.mem_slitPlane_iff, not_or, not_lt, not_not] at n
  --> n : (gam p * wz p x y).re ≤ 0 ∧ (gam p * wz p x y).im = 0
  exact (mul_eq_zero.1 (Complex.ext (le_antisymm n.1 (by simp only [gam, wz, Complex.mul_re, Complex.zero_re]; linarith)) n.2)).resolve_left g

lemma wz_eq (p : ℕ) (x y : ℝ) : wz p x y = x - X (centre p 0) + (y - X (centre p 1)) * I := by apply Complex.ext <;> simp [wz]

lemma F_meas (t : T 0 = 0) (f p : ℕ) : Meas (F f p) := by
  have : Tot (dco p f) (logs p) (degrees p) (degrees p) := by
    induction f with
    --> ⊢ Tot (dco p 0) (logs p) (degrees p) (degrees p)
    | zero => exact fun k a b n => co_zero t (by have := @wid_zero p k (a + b); /-> k a b : ℕ;  n : ¬(k < logs p ∧ a + b < degrees p ∧ b < degrees p);  this : ¬(k < logs p ∧ a + b < degrees p) → wid p k (a + b) = 0  ⊢ ¬(6 * k ≤ a ∧ b < wid p k (a + b)) -/ omega)
    --> ih : Tot (dco p f) (logs p) (degrees p) (degrees p)
    --> ⊢ Tot (dco p (f + 1)) (logs p) (degrees p) (degrees p)
    | succ f ih => exact ih.dv 1
  exact Complex.measurable_re.comp ((U_meas this _).comp (by simp only [wz_eq]; /-> ⊢ Measurable fun p_1 => ↑p_1.1 - ↑(X (centre p 0)) + (↑p_1.2 - ↑(X (centre p 1))) * I -/ fun_prop))

lemma Sound.deriv (s : Sound p) (d : Dom p x y) :
    HasDerivAt (fun x => F 0 p x y) (F 1 p x y) x ∧ HasDerivAt (fun x => F 1 p x y) (F 2 p x y) x := by
  have h : HasDerivAt (fun x => wz p x y) 1 x := by
    simp only [wz_eq]; /-> ⊢ HasDerivAt (fun x => ↑x - ↑(X (centre p 0)) + (↑y - ↑(X (centre p 1))) * I) 1 x -/ exact (((hasDerivAt_id (x : ℂ)).comp_ofReal).sub_const _).add_const _
  exact ⟨U_deriv (s.tot 0) (gam_norm p) (by omega) h (s.ok d), U_deriv (s.tot 1) (gam_norm p) (by omega) h ((s.ok d).dv 1)⟩

structure Mates (p q : ℕ) : Prop where
  logs : logs q = logs p
  degrees : degrees q = degrees p
  width : width q = width p
  rad : rad q = rad p
  order : order q = order p
  c0 : centre q 0 = centre p 1
  c1 : centre q 1 = centre p 0
  s0 : side q 0 = side p 1
  s1 : side q 1 = side p 0
  co : co q = tr (co p)

lemma Mates.eq (m : Mates p q) (s : Sound p) (d : Dom p x y) :
    F 0 q y x = F 0 p x y ∧ F 2 q y x = (U (gam p) (Dv I (Dv I (Numerics.co p))) (wz p x y)).re := by
  have w : wz q y x = I * conj (wz p x y) := by apply Complex.ext <;> simp [wz, m.c0, m.c1]
  have g : gam q * (I * conj (wz p x y)) = conj (gam p * wz p x y) := by
    rw [map_mul, ← mul_assoc]; congr 1; /-> ⊢ gam q * I = (starRingEnd ℂ) (gam p) -/ apply Complex.ext <;> simp [gam, m.s0, m.s1]
  simp only [F, dco, m.co, tr_dv, w, U_tr g (s.ok d), U_tr g (((s.ok d).dv I).dv I), Complex.conj_re, and_self]

lemma rpow_eq (p n : ℕ) : rpow p n = rad p ^ n := add_sub_cancel_right _ _

lemma l1_turn (z : ℂ) (n : ℕ) : l1 (conj (z * I ^ n)) = l1 z := by
  induction n with
  --> ⊢ l1 ((starRingEnd ℂ) (z * I ^ 0)) = l1 z
  | zero => simp [l1]
  --> ih : l1 ((starRingEnd ℂ) (z * I ^ n)) = l1 z  ⊢ l1 ((starRingEnd ℂ) (z * I ^ (n + 1))) = l1 z
  | succ n ih => rw [← ih, pow_succ, ← mul_assoc]; generalize z * I ^ n = v; /-> v : ℂ  ⊢ l1 ((starRingEnd ℂ) (v * I)) = l1 ((starRingEnd ℂ) v) -/ simp [l1, add_comm]

lemma norm_eq (t : T 0 = 0) (m : Mates p (mate p)) (mm : mate (mate p) = p) :
    norm p 1 = nrm (co p) (logs p) (degrees p) (width p) (rad p) (fun _ a b => a + b + 1) ∧
    norm p 0 = nrm (co p) (logs p) (degrees p) (width p) (rad p) (fun k a b => if k = 0 ∧ a + b < order p then 0 else 1) := by
  have h : ∀ p g, p ≤ mate p → half_norm p g = nrm (co p) (logs p) (degrees p) (width p) (rad p)
      fun k a b => (if g = 1 then a + b + 1 else if k = 0 ∧ a + b < order p then 0 else 1 : ℕ) := fun p g h => by
    --> m : Mates p✝ (mate p✝);  mm : mate (mate p✝) = p✝;  g : ℕ;  h : p ≤ mate p
    --> ⊢ half_norm p g = nrm (co p) (logs p) (degrees p) (width p) (rad p) fun k a b => ↑(if g = 1 then a + b + 1 else …)
    rw [half_norm, if_neg (by omega)]
    --> ⊢ (∑ k ∈ range (logs p), weight (rad p) k * ∑ a ∈ range (degrees p), rpow p a * ∑ b ∈ range (width p), if near p k a b 0 = 0 then 0 else rpow p b * (… * (|val (code p k a b 0)| + |val (code p k a b 1)|))) = nrm (co p) (logs p) (degrees p) (width p) (rad p) fun k a b => ↑(if g = 1 then a + b + 1 else if k = 0 ∧ a + b < order p then 0 else 1)
    simp only [rpow_eq]
    --> ⊢ (∑ x ∈ range (logs p), weight (rad p) x * ∑ x_1 ∈ range (degrees p), rad p ^ x_1 * ∑ x_2 ∈ range (width p), if near p x x_1 x_2 0 = 0 then 0 else rad p ^ x_2 * (↑(if g = 1 then x_1 + x_2 + 1 else if x = 0 ∧ x_1 + x_2 < order p then 0 else 1) * (|val (code p x x_1 x_2 0)| + |val (code p x x_1 x_2 1)|))) = …
    refine sum_congr rfl fun k _ => congrArg _ (sum_congr rfl fun a _ => congrArg _ (sum_congr rfl fun b _ => ?_))
    --> k : ℕ;  x✝² : k ∈ range (logs p);  a : ℕ;  x✝¹ : a ∈ range (degrees p);  b : ℕ
    --> x✝ : b ∈ range (width p)
    --> ⊢ (if near p k a b 0 = 0 then 0 else rad p ^ b * (… * (|val (code p k a b 0)| + |val (code p k a b 1)|))) = rad p ^ b * ((fun k a b => ↑(if g = 1 then a + b + 1 else if k = 0 ∧ a + b < order p then 0 else 1)) k a b * l1 (co p k a b))
    exact ite_eq_right_iff.2 fun n => by rw [← show l1 (co p k a b) = |val _| + |val _| from rfl, co_zero (a := a) t ((near_iff ..).1 n)]; /-> n : near p k a b 0 = 0  ⊢ 0 = rad p ^ b * (↑(if g = 1 then a + b + 1 else if k = 0 ∧ a + b < order p then 0 else 1) * l1 0) -/ simp
  simp only [norm]
  --> ⊢ (half_norm (min p (mate p)) 1 = …) ∧ half_norm (min p (mate p)) 0 = …
  rcases le_total p (mate p) with c | c
  --> c : p ≤ mate p
  · simp [min_eq_left c, h p _ c]
  --> c : mate p ≤ p
  · simp only [min_eq_right c, h (mate p) _ (mm.symm ▸ c), nrm, m.co, tr, l1_turn, m.logs, m.degrees, m.width, m.rad, m.order]; simp

def sX (p u v : ℕ) : ℂ := sten p 0 u v 0
def sY (p u v : ℕ) : ℂ := sten p 1 u v 0 * I ^ (3 * u + v)

def res (p : ℕ) : Coef := fun k a b => Dv 1 (Dv 1 (co p)) k a b + Dv I (Dv I (co p)) k a b + lam * co p k a b +
  (if in_well p = 0 then 0 else amp : ℝ) * stn (sX p) (stn (sY p) (co p)) k a b

lemma Sound.stn (s : Sound p) {c : Coef} {d : ℕ} (h : ∀ k a b, near p k a b d = 0 → c k a b = 0) (σ) (k a b : ℕ)
    (n : near p k a b (d + 4) = 0) : stn σ c k a b = 0 := by
  refine sum_eq_zero fun u hu => sum_eq_zero fun v hv => mul_eq_zero_of_right _ (h _ _ _ ?_)
  --> u : ℕ;  hu : u ∈ range (min 5 (a + 1));  v : ℕ;  hv : v ∈ range (min (5 - u) (b + 1))
  --> ⊢ near p k (a - u) (b - v) d = 0
  rw [near_iff] at n ⊢; rw [mem_range] at hu hv
  --> n : ¬(6 * k ≤ a + (d + 4) ∧ b < wid p k (a + b - (d + 4)) + (d + 4));  hu : u < min 5 (a + 1)
  --> hv : v < min (5 - u) (b + 1)  ⊢ ¬(6 * k ≤ a - u + d ∧ b - v < wid p k (a - u + (b - v) - d) + d)
  have := s.anti k (a + b - (d + 4)) k (a - u + (b - v) - d) le_rfl (by omega)
  --> this : wid p k (a - u + (b - v) - d) ≤ wid p k (a + b - (d + 4))
  omega

lemma Sound.y_eq (s : Sound p) (k a b : ℕ) : cx (y_mul p k a b) = RDM.stn (sY p) (co p) k a b := by
  unfold y_mul
  --> ⊢ (cx fun e => if near p k a b 4 = 0 then 0 else ∑ u ∈ range (min 5 (a + 1)), ∑ v ∈ range (min (5 - u) (b + 1)), y_term p u v (rot p k (a - u) (b - v) (3 * u + v + 3 * e))) = RDM.stn (sY p) (co p) k a b
  rw [cx_ite]
  --> ⊢ (if near p k a b 4 = 0 then 0 else cx fun e => …) = RDM.stn (sY p) (co p) k a b
  split_ifs with n
  --> n : near p k a b 4 = 0  ⊢ 0 = RDM.stn (sY p) (co p) k a b
  · exact (s.stn (c := co p) (d := 0) (fun k a b n => co_zero s.t ((near_iff ..).1 n)) _ k a b n).symm
  --> n : ¬near p k a b 4 = 0  ⊢ (cx …) = RDM.stn (sY p) (co p) k a b
  simp only [cx_sum]
  --> ⊢ (∑ x ∈ range (min 5 (a + 1)), ∑ i ∈ range (min (5 - x) (b + 1)), cx fun e => y_term p x i (rot p k (a - x) (b - i) (3 * x + i + 3 * e))) = RDM.stn (sY p) (co p) k a b
  refine sum_congr rfl fun u _ => sum_congr rfl fun v _ => ?_
  --> u : ℕ;  x✝¹ : u ∈ range (min 5 (a + 1));  v : ℕ;  x✝ : v ∈ range (min (5 - u) (b + 1))
  --> ⊢ (cx fun e => y_term p u v (rot p k (a - u) (b - v) (3 * u + v + 3 * e))) = sY p u v * co p k (a - u) (b - v)
  have : ∀ c, y_term p u v c = sten p 1 u v 0 * val c := fun c => by simp only [y_term, sten, val_eq, sgn_eq]; /-> c : ℕ  ⊢ (-1) ^ (c % 2) * (quartic (X (centre p 1)) (u + v) * ↑((u + v).choose u) / ↑(2 ^ (u + v))) * T (c / 2) = (-1) ^ 0 * (quartic (X (centre p 1)) (u + v) * ↑((u + v).choose u) / ↑(2 ^ (u + v))) * ((-1) ^ (c % 2) * T (c / 2)) -/ ring
  simp only [this, cx_mul, val_rot, sY, mul_assoc, pow_add _ (3 * u + v)]
  --> ⊢ (↑(sten p 1 u v 0) * cx fun e => (co p k (a - u) (b - v) * (I ^ (3 * u + v) * I ^ (3 * e))).re) = ↑(sten p 1 u v 0) * (I ^ (3 * u + v) * co p k (a - u) (b - v))
  congr 1
  --> ⊢ (cx …) = I ^ (3 * u + v) * co p k (a - u) (b - v)
  generalize I ^ (3 * u + v) = z
  --> z : ℂ  ⊢ (cx fun e => (co p k (a - u) (b - v) * (z * I ^ (3 * e))).re) = z * co p k (a - u) (b - v)
  apply Complex.ext <;> simp [cx] <;> ring

def full (p k a b e : ℕ) : ℝ := free_part p k a b e + if in_well p = 0 then 0 else
  amp * ∑ u ∈ range (min 5 (a + 1)), ∑ v ∈ range (min (5 - u) (b + 1)), sten p 0 u v 0 * y_mul p k (a - u) (b - v) e

lemma Sound.full_eq (s : Sound p) (k a b : ℕ) : cx (full p k a b) = res p k a b := by
  unfold full free_part
  --> ⊢ (cx fun e => ↑(4 * (b + 1)) * (↑(a + 1) * val (code p k (a + 1) (b + 1) e) + val (code p (k + 1) (a + 1) (b + 1) e)) + lam * val (code p k a b e) + if in_well p = 0 then 0 else amp * ∑ u ∈ range (min 5 (a + 1)), ∑ v ∈ range (min (5 - u) (b + 1)), sten p 0 u v 0 * y_mul p k (a - u) (b - v) e) = res p k a b
  simp only [cx_add, cx_ite, cx_mul, cx_sum, s.y_eq]
  --> ⊢ ((↑↑(4 * (b + 1)) * ((↑↑(a + 1) * cx fun e => val (code p k (a + 1) (b + 1) e)) + cx fun e => …) + ↑lam * cx fun e => val (code p k a b e)) + if in_well p = 0 then 0 else ↑amp * ∑ x ∈ range (min 5 (a + 1)), ∑ x_1 ∈ range (min (5 - x) (b + 1)), ↑(sten p 0 x x_1 0) * RDM.stn (sY p) (co p) k (a - x) (b - x_1)) = res p k a b
  rw [res]
  --> ⊢ … = Dv 1 (Dv 1 (co p)) k a b + Dv I (Dv I (co p)) k a b + ↑lam * co p k a b + ↑(if in_well p = 0 then 0 else amp) * RDM.stn (sX p) (RDM.stn (sY p) (co p)) k a b
  congr 1
  --> ⊢ (↑↑(4 * (b + 1)) * ((↑↑(a + 1) * cx fun e => val (code p k (a + 1) (b + 1) e)) + cx fun e => val (code p (k + 1) (a + 1) (b + 1) e)) + ↑lam * cx fun e => val (code p k a b e)) = Dv 1 (Dv 1 (co p)) k a b + Dv I (Dv I (co p)) k a b + ↑lam * co p k a b
  · simp only [Dv, Db, co, map_one, Complex.conj_I]; push_cast; ring_nf; simp only [Complex.I_sq]; ring
  --> ⊢ (if in_well p = 0 then 0 else …) = …
  · split_ifs
    --> h✝ : in_well p = 0  ⊢ 0 = ↑0 * RDM.stn (sX p) (RDM.stn (sY p) (co p)) k a b
    · simp
    --> h✝ : ¬in_well p = 0  ⊢ … = ↑amp * …
    · rfl

lemma Sound.res_zero (s : Sound p) {k a b : ℕ} (n : near p k a b 8 = 0) : res p k a b = 0 := by
  rw [res, s.stn (s.stn (c := co p) (d := 0) (fun k a b n => co_zero s.t ((near_iff ..).1 n)) _) _ k a b n]
  --> ⊢ Dv 1 (Dv 1 (co p)) k a b + Dv I (Dv I (co p)) k a b + ↑lam * co p k a b + ↑(if in_well p = 0 then 0 else amp) * 0 = 0
  rw [near_iff] at n
  --> n : ¬(6 * k ≤ a + 8 ∧ b < wid p k (a + b - 8) + 8)
  have z : ∀ k' a' b', k ≤ k' → a ≤ a' → a' ≤ a + 2 → b ≤ b' → co p k' a' b' = 0 := fun k' a' b' _ _ _ _ =>
    co_zero s.t (by have := s.anti k (a + b - 8) k' (a' + b'); /-> k' a' b' : ℕ;  x✝³ : k ≤ k';  x✝² : a ≤ a';  x✝¹ : a' ≤ a + 2;  x✝ : b ≤ b';  this : k ≤ k' → a + b - 8 ≤ a' + b' → wid p k' (a' + b') ≤ wid p k (a + b - 8)  ⊢ ¬(6 * k' ≤ a' ∧ b' < wid p k' (a' + b')) -/ omega)
  simp (disch := omega) only [Dv, Db, z]
  simp

lemma Sound.resid_eq (s : Sound p) (k a b : ℕ) : cx (resid p k a b) = res p k a b :=
  (cx_ite _ (full p k a b)).trans (by split_ifs with n; /-> n : near p k a b 8 = 0  ⊢ 0 = res p k a b -/ exacts [(s.res_zero n).symm, s.full_eq ..])

def well (x : ℝ) : ℝ := ((x - s0) * (x - s1)) ^ 2

lemma sten_sum (p ax : ℕ) (α β : ℂ) (x : ℝ) (h : (x : ℂ) = X (centre p ax) + (α + β) / 2) :
    ∑ u ∈ range 5, ∑ v ∈ range (5 - u), (sten p ax u v 0 : ℂ) * α ^ u * β ^ v = well x := by
  simp [sum_range_succ, sten, quartic, sgn, well, h, Nat.choose]; ring

lemma sum_blocks {E} [AddCommMonoid E] (f : ℕ → E) (l n : ℕ) : ∑ i ∈ range n, ∑ j ∈ range l, f (l * i + j) = ∑ m ∈ range (l * n), f m := by
  induction n with
  --> ⊢ ∑ i ∈ range 0, ∑ j ∈ range l, f (l * i + j) = ∑ m ∈ range (l * 0), f m
  | zero => simp
  --> ih : ∑ i ∈ range n, ∑ j ∈ range l, f (l * i + j) = ∑ m ∈ range (l * n), f m
  --> ⊢ ∑ i ∈ range (n + 1), ∑ j ∈ range l, f (l * i + j) = ∑ m ∈ range (l * (n + 1)), f m
  | succ n ih => rw [mul_add_one, sum_range_add f, sum_range_succ, ih]

lemma Sound.solves (s : Sound p) (d : Dom p x y) (m : Mates p (mate p)) (le : p ≤ mate p) :
    |F 2 p x y + F 2 (mate p) y x - (-(if in_well p = 0 then 0 else amp) * (well x * well y) - lam) * F 0 p x y| ≤
      ∑ k ∈ range (logs p), weight (rad p) k * ∑ t ∈ range (tiles p), tile_error t k p := by
  have r := (s.tot 0).rep (gam p) (wz p x y)
  --> r : RDM.Rep (gam p) (wz p x y) (dco p 0) (U (gam p) (dco p 0) (wz p x y))
  have r2 := (r.stn (sY p)).stn (sX p)
  --> r2 : RDM.Rep (gam p) (wz p x y) (RDM.stn (sX p) (RDM.stn (sY p) (dco p 0))) ((∑ u ∈ range 5, ∑ v ∈ range (5 - u), sX p u v * wz p x y ^ u * (starRingEnd ℂ) (wz p x y) ^ v) * ((∑ u ∈ range 5, ∑ v ∈ range (5 - u), sY p u v * wz p x y ^ u * (starRingEnd ℂ) (wz p x y) ^ v) * U (gam p) (dco p 0) (wz p x y)))
  rw [show ∑ u ∈ range 5, ∑ v ∈ range (5 - u), sX p u v * wz p x y ^ u * conj (wz p x y) ^ v = well x from
      sten_sum p 0 _ _ x (by simp [wz_eq]; /-> ⊢ ↑x = ↑(X (centre p 0)) + (↑x - ↑(X (centre p 0)) + (↑y - ↑(X (centre p 1))) * I + (↑x - ↑(X (centre p 0)) + -((↑y - ↑(X (centre p 1))) * I))) / 2 -/ ring),
    show ∑ u ∈ range 5, ∑ v ∈ range (5 - u), sY p u v * wz p x y ^ u * conj (wz p x y) ^ v = well y from by
      --> r2 : RDM.Rep (gam p) (wz p x y) … (↑(well x) * …)
      --> ⊢ ∑ u ∈ range 5, ∑ v ∈ range (5 - u), sY p u v * wz p x y ^ u * (starRingEnd ℂ) (wz p x y) ^ v = ↑(well y)
      rw [← sten_sum p 1 (I ^ 3 * wz p x y) (I * conj (wz p x y)) y (by apply Complex.ext <;> simp [wz])]
      --> ⊢ … = ∑ u ∈ range 5, ∑ v ∈ range (5 - u), ↑(sten p 1 u v 0) * (I ^ 3 * wz p x y) ^ u * (I * (starRingEnd ℂ) (wz p x y)) ^ v
      exact sum_congr rfl fun u _ => sum_congr rfl fun v _ => by rw [sY]; ring] at r2
  --> r2 : RDM.Rep (gam p) (wz p x y) … (↑(well x) * (↑(well y) * U (gam p) (dco p 0) (wz p x y)))
  have r3 : Rep (gam p) (wz p x y) (res p) _ := (((HasSum.add ((s.tot 2).rep (gam p) (wz p x y)) ((((s.tot 0).dv I).dv I).rep (gam p) (wz p x y))).add
    (HasSum.mul_left (lam : ℂ) r)).add (HasSum.mul_left ((if in_well p = 0 then 0 else amp : ℝ) : ℂ) r2)).congr_fun fun i => by simp only [res, dco]; /-> i : ℕ × ℕ × ℕ  ⊢ (long) -/ ring
  --> r3 : RDM.Rep (gam p) (wz p x y) (res p) (U (gam p) (dco p 2) (wz p x y) + U (gam p) (Dv I (Dv I (dco p 0))) (wz p x y) + ↑lam * U (gam p) (dco p 0) (wz p x y) + ↑(if in_well p = 0 then 0 else amp) * (↑(well x) * (↑(well y) * U (gam p) (dco p 0) (wz p x y))))
  have r0 := s.r0
  --> r0 : 0 < rad p
  refine le_trans (le_of_eq ?_) ((r3.fold (K := logs p) (N := 64 * tiles p) (B := width p + 8) (s.disc d) (fun k b => ?_)
    (fun k a b => if logs p ≤ k then 0 else if near p k a b 8 = 0 ∨ k = 0 ∧ a < b then 0 else
      rad p ^ b * l1 (res p k a b + if k = 0 then conj (res p 0 b a) else 0)) (fun k a b => ?_) (fun k a b n => ?_) fun k a b n => ?_).trans_eq ?_)
  --> ⊢ … = |(U (gam p) (dco p 2) (wz p x y) + U (gam p) (Dv I (Dv I (dco p 0))) (wz p x y) + ↑lam * U (gam p) (dco p 0) (wz p x y) + ↑(if in_well p = 0 then 0 else amp) * (↑(well x) * (↑(well y) * U (gam p) (dco p 0) (wz p x y)))).re|
  · rw [(m.eq s d).2]
    --> ⊢ |F 2 p x y + (U (gam p) (Dv I (Dv I (co p))) (wz p x y)).re - …| = …
    simp only [F, dco, Complex.add_re, Complex.re_ofReal_mul]; congr 1; /-> ⊢ (U (gam p) (Dv 1 (Dv 1 (co p))) (wz p x y)).re + … - … * (U (gam p) (co p) (wz p x y)).re = (U (gam p) (Dv 1 (Dv 1 (co p))) (wz p x y)).re + (U (gam p) (Dv I (Dv I (co p))) (wz p x y)).re + lam * (U (gam p) (co p) (wz p x y)).re + (if in_well p = 0 then 0 else amp) * (well x * (well y * (U (gam p) (co p) (wz p x y)).re)) -/ ring
  --> k b : ℕ  ⊢ res p (k + 1) 0 b = 0
  · have z : ∀ k a b, a < 6 → co p (k + 1) a b = 0 := fun k a b _ => co_zero s.t (by omega)
    simp [res, Dv, Db, RDM.stn, z]
  --> k a b : ℕ
  --> ⊢ 0 ≤ if logs p ≤ k then 0 else if near p k a b 8 = 0 ∨ k = 0 ∧ a < b then 0 else rad p ^ b * l1 (res p k a b + if k = 0 then (starRingEnd ℂ) (res p 0 b a) else 0)
  · unfold l1; /-> ⊢ 0 ≤ if logs p ≤ k then 0 else if near p k a b 8 = 0 ∨ k = 0 ∧ a < b then 0 else rad p ^ b * (|….re| + |(res p k a b + if k = 0 then (starRingEnd ℂ) (res p 0 b a) else 0).im|) -/ positivity
  --> k a b : ℕ;  n : ¬(k < logs p ∧ a < 64 * tiles p ∧ b < width p + 8)
  --> ⊢ (if logs p ≤ k then 0 else if near p k a b 8 = 0 ∨ k = 0 ∧ a < b then 0 else rad p ^ b * l1 (res p k a b + if k = 0 then (starRingEnd ℂ) (res p 0 b a) else 0)) = 0
  all_goals have z : ∀ k a b, ¬(k < logs p ∧ a + b < degrees p + 8) → res p k a b = 0 := fun k a b n => by
              rw [res, show Dv 1 (Dv 1 (co p)) k a b = 0 from s.tot 2 k a b (by omega), show Dv I (Dv I (co p)) k a b = 0 from ((s.tot 0).dv I).dv I k a b (by omega),
                show co p k a b = 0 from s.tot 0 k a b (by omega), show RDM.stn (sX p) (RDM.stn (sY p) (co p)) k a b = 0 from ?_]
              · simp
              exact sum_eq_zero fun u hu => sum_eq_zero fun v hv => mul_eq_zero_of_right _ (sum_eq_zero fun u' hu' => sum_eq_zero fun v' hv' =>
                mul_eq_zero_of_right _ (s.tot 0 _ _ _ (by simp only [mem_range] at hu hv hu' hv'; omega)))
  --> z : ∀ (k a b : ℕ), ¬(k < logs p ∧ a + b < degrees p + 8) → res p k a b = 0
  · by_cases c : near p k a b 8 = 0
    --> c : near p k a b 8 = 0
    · simp [c]
    --> c : ¬near p k a b 8 = 0
    by_cases l : logs p ≤ k
    --> l : logs p ≤ k
    · simp [l]
    --> l : ¬logs p ≤ k
    rw [near_iff] at c; rw [tiles] at n
    --> n : ¬(k < logs p ∧ a < 64 * ((degrees p + 7) / 64 + 1) ∧ b < width p + 8)
    --> c : ¬¬(6 * k ≤ a + 8 ∧ b < wid p k (a + b - 8) + 8)
    have := s.le k (a + b - 8)
    --> this : wid p k (a + b - 8) ≤ width p
    simp [z k a b (by omega), z 0 b a (by omega)]
  --> n : ¬(k = 0 ∧ a < b);  z : ∀ (k a b : ℕ), ¬(k < logs p ∧ a + b < degrees p + 8) → res p k a b = 0
  --> ⊢ … ≤ if logs p ≤ k then 0 else if near p k a b 8 = 0 ∨ k = 0 ∧ a < b then 0 else rad p ^ b * l1 (res p k a b + if k = 0 then (starRingEnd ℂ) (res p 0 b a) else 0)
  · by_cases l : logs p ≤ k
    --> l : logs p ≤ k
    · by_cases k0 : k = 0
      --> k0 : k = 0
      · subst k0; /-> n : ¬(0 = 0 ∧ a < b);  l : logs p ≤ 0  ⊢ rad p ^ b * l1 (res p 0 a b + if 0 = 0 then (starRingEnd ℂ) (res p 0 b a) else 0) ≤ if logs p ≤ 0 then 0 else if near p 0 a b 8 = 0 ∨ 0 = 0 ∧ a < b then 0 else rad p ^ b * l1 (res p 0 a b + if 0 = 0 then (starRingEnd ℂ) (res p 0 b a) else 0) -/ simp [z 0 a b (by omega), z 0 b a (by omega)]
      --> k0 : ¬k = 0
      · simp [z k a b (by omega), k0]
    --> l : ¬logs p ≤ k
    by_cases c : near p k a b 8 = 0
    --> c : near p k a b 8 = 0
    · by_cases k0 : k = 0
      --> k0 : k = 0
      · subst k0; /-> n : ¬(0 = 0 ∧ a < b);  l : ¬logs p ≤ 0;  c : near p 0 a b 8 = 0  ⊢ rad p ^ b * l1 (res p 0 a b + if 0 = 0 then (starRingEnd ℂ) (res p 0 b a) else 0) ≤ if logs p ≤ 0 then 0 else if near p 0 a b 8 = 0 ∨ 0 = 0 ∧ a < b then 0 else rad p ^ b * l1 (res p 0 a b + if 0 = 0 then (starRingEnd ℂ) (res p 0 b a) else 0) -/ simp [s.res_zero c, s.res_zero (show near p 0 b a 8 = 0 by rw [near_iff] at c ⊢; rw [add_comm b a]; /-> c : ¬(6 * 0 ≤ a + 8 ∧ b < wid p 0 (a + b - 8) + 8)  ⊢ ¬(6 * 0 ≤ b + 8 ∧ a < wid p 0 (a + b - 8) + 8) -/ omega)]
      --> k0 : ¬k = 0
      · simp [s.res_zero c, k0]
    --> c : ¬near p k a b 8 = 0
    · rw [if_neg l, if_neg (not_or.2 ⟨c, n⟩)]
  --> z : ∀ (k a b : ℕ), ¬(k < logs p ∧ a + b < degrees p + 8) → res p k a b = 0
  --> ⊢ (∑ k ∈ range (logs p), wt (rad p) k * ∑ a ∈ range (64 * tiles p), rad p ^ a * ∑ b ∈ range (width p + 8), if logs p ≤ k then 0 else …) = ∑ k ∈ range (logs p), weight (rad p) k * ∑ t ∈ range (tiles p), tile_error t k p
  · refine sum_congr rfl fun k hk => congrArg _ ((sum_blocks ..).symm.trans (sum_congr rfl fun t ht => ?_))
    --> hk : k ∈ range (logs p);  t : ℕ;  ht : t ∈ range (tiles p)
    --> ⊢ (∑ j ∈ range 64, rad p ^ (64 * t + j) * ∑ b ∈ range (width p + 8), if logs p ≤ k then 0 else if near p k (64 * t + j) b 8 = 0 ∨ k = 0 ∧ 64 * t + j < b then 0 else rad p ^ b * l1 (res p k (64 * t + j) b + if k = 0 then (starRingEnd ℂ) (res p 0 b (64 * t + j)) else 0)) = tile_error t k p
    rw [mem_range] at hk ht
    --> hk : k < logs p;  ht : t < tiles p
    rw [tile_error, if_pos ⟨le, hk, ht⟩]
    --> ⊢ … = tile p k (64 * t)
    simp only [tile, rpow_eq]
    refine sum_congr rfl fun i _ => congrArg _ (sum_congr rfl fun b _ => ?_)
    --> i : ℕ;  x✝¹ : i ∈ range 64;  x✝ : b ∈ range (width p + 8)  ⊢ (long)
    have e : ∀ e, ∑ u ∈ range (min 5 (64 * t + i + 1)), ∑ v ∈ range (min (5 - u) (b + 1)), sten p 0 u v 0 * y_mul p k (64 * t + (i + 4 - u) - 4) (b - v) e =
        ∑ u ∈ range (min 5 (64 * t + i + 1)), ∑ v ∈ range (min (5 - u) (b + 1)), sten p 0 u v 0 * y_mul p k (64 * t + i - u) (b - v) e :=
      fun e => sum_congr rfl fun u hu => by rw [mem_range] at hu; /-> e u : ℕ;  hu : u < min 5 (64 * t + i + 1)  ⊢ ∑ v ∈ range (min (5 - u) (b + 1)), sten p 0 u v 0 * y_mul p k (64 * t + (i + 4 - u) - 4) (b - v) e = ∑ v ∈ range (min (5 - u) (b + 1)), sten p 0 u v 0 * y_mul p k (64 * t + i - u) (b - v) e -/ rw [show 64 * t + (i + 4 - u) - 4 = 64 * t + i - u by omega]
    simp only [e, if_neg hk.not_ge]
    rw [← s.full_eq k, ← s.resid_eq 0]
    refine if_congr Iff.rfl rfl (congrArg _ ?_)
    by_cases k0 : k = 0
    --> k0 : k = 0  ⊢ (long)
    · simp only [if_pos k0]; rfl
    --> k0 : ¬k = 0  ⊢ (long)
    · simp only [if_neg k0, add_zero]; rfl

lemma lucas_eq (s t : ℝ) (n : ℕ) : ∀ f : ℕ → ℝ, (∀ i, f (i + 2) = s * f (i + 1) - t * f i) → lucas s t (f 0) (f 1) n = f (n + 1) := by
  induction n with
  --> ⊢ ∀ (f : ℕ → ℝ), (∀ (i : ℕ), f (i + 2) = s * f (i + 1) - t * f i) → lucas s t (f 0) (f 1) 0 = f (0 + 1)
  | zero => intro f _; rw [lucas]; /-> f : ℕ → ℝ;  a✝ : ∀ (i : ℕ), f (i + 2) = s * f (i + 1) - t * f i  ⊢ (if 0 = 0 then f 1 else lucas s t (f 1) (s * f 1 - t * f 0) (0 - 1)) = f (0 + 1) -/ simp
  | succ n ih =>
    --> ih : ∀ (f : ℕ → ℝ), (∀ (i : ℕ), f (i + 2) = s * f (i + 1) - t * f i) → lucas s t (f 0) (f 1) n = f (n + 1)
    --> ⊢ ∀ (f : ℕ → ℝ), … → lucas s t (f 0) (f 1) (n + 1) = f (n + 1 + 1)
    intro f h
    --> f : ℕ → ℝ;  h : ∀ (i : ℕ), f (i + 2) = s * f (i + 1) - t * f i
    rw [lucas, if_neg n.succ_ne_zero, ← h 0]
    --> ⊢ lucas s t (f 1) (f (0 + 2)) (n + 1 - 1) = f (n + 1 + 1)
    exact ih (fun i => f (i + 1)) fun i => h (i + 1)

lemma cx_cpow (x y : ℝ) (n : ℕ) : cx (cpow x y n) = ⟨x, y⟩ ^ n := by
  obtain _ | _ | n := n
  --> ⊢ cx (cpow x y 0) = { re := x, im := y } ^ 0
  · apply Complex.ext <;> simp [cx, cpow]
  --> ⊢ cx (cpow x y (0 + 1)) = { re := x, im := y } ^ (0 + 1)
  · simp [cx, cpow]
  --> ⊢ cx (cpow x y (n + 1 + 1)) = { re := x, im := y } ^ (n + 1 + 1)
  have a := lucas_eq (2 * x) (x * x + y * y) (n + 1) (fun i => ((⟨x, y⟩ : ℂ) ^ i).re) fun i => by simp [pow_succ]; /-> i : ℕ  ⊢ (({ re := x, im := y } ^ i).re * x - ({ re := x, im := y } ^ i).im * y) * x - (({ re := x, im := y } ^ i).re * y + ({ re := x, im := y } ^ i).im * x) * y = 2 * x * (({ re := x, im := y } ^ i).re * x - ({ re := x, im := y } ^ i).im * y) - (x * x + y * y) * ({ re := x, im := y } ^ i).re -/ ring
  --> a : lucas (2 * x) (x * x + y * y) ({ re := x, im := y } ^ 0).re ({ re := x, im := y } ^ 1).re (n + 1) = ({ re := x, im := y } ^ (n + 1 + 1)).re
  have b := lucas_eq (2 * x) (x * x + y * y) (n + 1) (fun i => ((⟨x, y⟩ : ℂ) ^ i).im) fun i => by simp [pow_succ]; /-> i : ℕ  ⊢ (({ re := x, im := y } ^ i).re * x - ({ re := x, im := y } ^ i).im * y) * y + (({ re := x, im := y } ^ i).re * y + ({ re := x, im := y } ^ i).im * x) * x = 2 * x * (({ re := x, im := y } ^ i).re * y + ({ re := x, im := y } ^ i).im * x) - (x * x + y * y) * ({ re := x, im := y } ^ i).im -/ ring
  --> b : lucas (2 * x) (x * x + y * y) ({ re := x, im := y } ^ 0).im ({ re := x, im := y } ^ 1).im (n + 1) = ({ re := x, im := y } ^ (n + 1 + 1)).im
  apply Complex.ext
  --> ⊢ (cx (cpow x y (n + 1 + 1))).re = ({ re := x, im := y } ^ (n + 1 + 1)).re
  · simpa [cx, cpow] using a
  --> ⊢ (cx (cpow x y (n + 1 + 1))).im = ({ re := x, im := y } ^ (n + 1 + 1)).im
  · simpa [cx, cpow] using b

lemma lowest_eq (p : ℕ) (z : ℂ) :
    lowest p z.re z.im = ∑ a ∈ range (order p), ∑ b ∈ range (order p), if a + b < order p then (co p 0 a b * (z ^ a * conj z ^ b)).re else 0 := by
  refine sum_congr rfl fun a _ => sum_congr rfl fun b _ => if_congr Iff.rfl ?_ rfl
  --> a : ℕ;  x✝¹ : a ∈ range (order p);  b : ℕ;  x✝ : b ∈ range (order p)
  --> ⊢ cmul (val (code p 0 a b 0)) (val (code p 0 a b 1)) (cmul ((fun n e => cpow z.re z.im n e) a 0) ((fun n e => cpow z.re z.im n e) a 1) ((fun n e => cpow z.re z.im n e) b 0) (-(fun n e => cpow z.re z.im n e) b 1) 0) (cmul ((fun n e => cpow z.re z.im n e) a 0) ((fun n e => cpow z.re z.im n e) a 1) ((fun n e => cpow z.re z.im n e) b 0) (-(fun n e => cpow z.re z.im n e) b 1) 1) 0 = …
  rw [← map_pow, ← show _ = z ^ a from cx_cpow z.re z.im a, ← show _ = z ^ b from cx_cpow z.re z.im b]
  --> ⊢ … = (co p 0 a b * (cx (cpow z.re z.im a) * (starRingEnd ℂ) (cx (cpow z.re z.im b)))).re
  rfl

end Numerics
end

/-! ## The jumps between pieces -/
noncomputable section
namespace Numerics
open Finset ComplexConjugate RDM
open Complex (I)

variable {p : ℕ}

def first (p : ℕ) (H : ℝ) (k i m f e : ℕ) : ℝ := if near p k m (block p 0 * i) 0 = 0 then 0 else
  ∑ t ∈ range (block p 0), ∑ j ∈ range (min t m + 1), sgn (code p k (m - j) (block p 0 * i + t + f) e % 2) *
    (((block p 0 * i + t + 1) ^ f : ℕ) * bino H t j) * T (code p k (m - j) (block p 0 * i + t + f) e / 2)

def second (p : ℕ) (H : ℝ) (k i m f e : ℕ) : ℝ := if near p k m (block p 0 * block p 1 * i) 0 = 0 then 0 else
  ∑ t ∈ range (block p 1), ∑ j ∈ range (min (block p 0 * t) m + 1), bino H (block p 0 * t) j * first p H k (block p 1 * i + t) (m - j) f e

def between (p : ℕ) (H : ℝ) (k i m f e : ℕ) : ℝ := if near p k m (block p 0 * block p 1 * block p 8 * i) 0 = 0 then 0 else
  ∑ t ∈ range (block p 8), ∑ j ∈ range (min (block p 0 * block p 1 * t) m + 1),
    bino H (block p 0 * block p 1 * t) j * second p H k (block p 8 * i + t) (m - j) f e

def third (p : ℕ) (H : ℝ) (k m f e : ℕ) : ℝ := if near p k m 0 0 = 0 then 0 else
  ∑ t ∈ range (block p 2), if wid p k m ≤ block p 0 * block p 1 * block p 8 * t then 0 else
    ∑ j ∈ range (min (block p 0 * block p 1 * block p 8 * t) m + 1), bino H (block p 0 * block p 1 * block p 8 * t) j * between p H k t (m - j) f e

def trace (u : ℕ → ℕ → ℕ → ℕ → ℝ) (f k m e : ℕ) : ℝ :=
  if f = 0 then u k m 0 e else (m + 1 : ℕ) * u k (m + 1) 0 e + u (k + 1) (m + 1) 0 e + 2 * u k m 1 e

def rowc (p f k a b : ℕ) : ℂ := (b + 1) ^ f * co p k a (b + f)
def tall (p : ℕ) : ℕ := block p 0 * block p 1 * block p 8 * block p 2
def trc (p : ℕ) (H : ℝ) (f k m : ℕ) : ℂ := tc (2 * H) (dco p f k) 0 (tall p) m

lemma bino_eq (H : ℝ) (d j : ℕ) : (bino H d j : ℂ) = bin (2 * H) d j := by simp [bino, bin, sgn_eq]

lemma Sound.guard (s : Sound p) (μ : ℂ) (k m f b n : ℕ) {g : ℕ → ℝ} (h : cx g = tc μ (rowc p f k) b n m) :
    cx (fun e => if near p k m b 0 = 0 then 0 else g e) = tc μ (rowc p f k) b n m := by
  rw [cx_ite, h, ite_eq_right_iff, near_iff]
  --> ⊢ ¬(6 * k ≤ m + 0 ∧ b < wid p k (m + b - 0) + 0) → 0 = tc μ (rowc p f k) b n m
  refine fun n => (sum_eq_zero fun t _ => sum_eq_zero fun j hj => mul_eq_zero_of_right _ (mul_eq_zero_of_right _ (co_zero s.t ?_))).symm
  --> h : cx g = tc μ (rowc p f k) b n✝ m;  n : ¬(6 * k ≤ m + 0 ∧ b < wid p k (m + b - 0) + 0);  t : ℕ
  --> x✝ : t ∈ range n✝;  j : ℕ;  hj : j ∈ range (min t m + 1)
  --> ⊢ ¬(6 * k ≤ m - j ∧ b + t + f < wid p k (m - j + (b + t + f)))
  rw [mem_range] at hj
  --> hj : j < min t m + 1
  have := s.anti k (m + b - 0) k (m - j + (b + t + f)) le_rfl (by omega)
  --> this : wid p k (m - j + (b + t + f)) ≤ wid p k (m + b - 0)
  omega

lemma Sound.third_eq (s : Sound p) (H : ℝ) (k m f : ℕ) : cx (third p H k m f) = tc (2 * H) (rowc p f k) 0 (tall p) m := by
  have h1 : ∀ i m, cx (first p H k i m f) = tc (2 * H) (rowc p f k) (block p 0 * i) (block p 0) m := fun i m => by
    --> i : ℕ  ⊢ cx (first p H k i m f) = tc (2 * ↑H) (rowc p f k) (block p 0 * i) (block p 0) m
    refine s.guard _ _ _ _ _ _ ?_
    --> ⊢ (cx fun e => ∑ t ∈ range (block p 0), ∑ j ∈ range (min t m + 1), sgn (code p k (m - j) (block p 0 * i + t + f) e % 2) * (↑((block p 0 * i + t + 1) ^ f) * bino H t j) * T (code p k (m - j) (block p 0 * i + t + f) e / 2)) = …
    simp only [cx_sum]
    --> ⊢ (∑ x ∈ range (block p 0), ∑ i_1 ∈ range (min x m + 1), cx fun e => sgn (code p k (m - i_1) (block p 0 * i + x + f) e % 2) * (↑((block p 0 * i + x + 1) ^ f) * bino H x i_1) * T (code p k (m - i_1) (block p 0 * i + x + f) e / 2)) = …
    refine sum_congr rfl fun t _ => sum_congr rfl fun j _ => ?_
    --> t : ℕ;  x✝¹ : t ∈ range (block p 0);  j : ℕ;  x✝ : j ∈ range (min t m + 1)
    --> ⊢ (cx fun e => sgn (code p k (m - j) (block p 0 * i + t + f) e % 2) * (↑((block p 0 * i + t + 1) ^ f) * bino H t j) * T (code p k (m - j) (block p 0 * i + t + f) e / 2)) = bin (2 * ↑H) t j * (fun a => rowc p f k a (block p 0 * i + t)) (m - j)
    have : ∀ c x, sgn (c % 2) * x * T (c / 2) = x * val c := fun c x => by rw [val_eq]; /-> c : ℕ;  x : ℝ  ⊢ sgn (c % 2) * x * T (c / 2) = x * (sgn (c % 2) * T (c / 2)) -/ ring
    simp only [this, cx_mul, rowc, co, ← bino_eq]; push_cast; /-> ⊢ ((↑(block p 0) * ↑i + ↑t + 1) ^ f * ↑(bino H t j) * cx fun e => val (code p k (m - j) (block p 0 * i + t + f) e)) = ↑(bino H t j) * ((↑(block p 0) * ↑i + ↑t + 1) ^ f * cx fun e => val (code p k (m - j) (block p 0 * i + t + f) e)) -/ ring
  have h2 : ∀ i m, cx (second p H k i m f) = tc (2 * H) (rowc p f k) (block p 0 * block p 1 * i) (block p 0 * block p 1) m := fun i m => by
    --> i : ℕ
    --> ⊢ cx (second p H k i m f) = tc (2 * ↑H) (rowc p f k) (block p 0 * block p 1 * i) (block p 0 * block p 1) m
    refine s.guard _ _ _ _ _ _ ?_
    --> ⊢ (cx fun e => ∑ t ∈ range (block p 1), ∑ j ∈ range (min (block p 0 * t) m + 1), bino H (block p 0 * t) j * first p H k (block p 1 * i + t) (m - j) f e) = …
    rw [tc_block]
    --> ⊢ … = ∑ t ∈ range (block p 1), conv (2 * ↑H) (block p 0 * t) (tc (2 * ↑H) (rowc p f k) (block p 0 * block p 1 * i + block p 0 * t) (block p 0)) m
    simp only [cx_sum, cx_mul, h1, conv, bino_eq, mul_add, mul_assoc]
  have h3 : ∀ i m, cx (between p H k i m f) =
      tc (2 * H) (rowc p f k) (block p 0 * block p 1 * block p 8 * i) (block p 0 * block p 1 * block p 8) m := fun i m => by
    --> i : ℕ
    --> ⊢ cx (between p H k i m f) = tc (2 * ↑H) (rowc p f k) (block p 0 * block p 1 * block p 8 * i) (block p 0 * block p 1 * block p 8) m
    refine s.guard _ _ _ _ _ _ ?_
    --> ⊢ (cx fun e => ∑ t ∈ range (block p 8), ∑ j ∈ range (min (block p 0 * block p 1 * t) m + 1), bino H (block p 0 * block p 1 * t) j * second p H k (block p 8 * i + t) (m - j) f e) = …
    rw [tc_block]
    --> ⊢ … = ∑ t ∈ range (block p 8), conv (2 * ↑H) (block p 0 * block p 1 * t) (tc (2 * ↑H) (rowc p f k) (block p 0 * block p 1 * block p 8 * i + block p 0 * block p 1 * t) (block p 0 * block p 1)) m
    simp only [cx_sum, cx_mul, h2, conv, bino_eq, mul_add, mul_assoc]
  refine s.guard _ _ _ _ _ _ ?_
  --> ⊢ (cx fun e => ∑ t ∈ range (block p 2), if wid p k m ≤ block p 0 * block p 1 * block p 8 * t then 0 else ∑ j ∈ range (min (block p 0 * block p 1 * block p 8 * t) m + 1), bino H (block p 0 * block p 1 * block p 8 * t) j * between p H k t (m - j) f e) = …
  rw [tall, tc_block]
  --> ⊢ … = ∑ t ∈ range (block p 2), conv (2 * ↑H) (block p 0 * block p 1 * block p 8 * t) (tc (2 * ↑H) (rowc p f k) (0 + block p 0 * block p 1 * block p 8 * t) (block p 0 * block p 1 * block p 8)) m
  simp only [cx_sum, cx_ite, cx_mul, h3, conv, bino_eq, zero_add]
  refine sum_congr rfl fun t _ => ite_eq_right_iff.2 fun n => (sum_eq_zero fun j hj => mul_eq_zero_of_right _
    (sum_eq_zero fun u _ => sum_eq_zero fun l hl => mul_eq_zero_of_right _ (mul_eq_zero_of_right _ (co_zero s.t ?_)))).symm
  --> t : ℕ;  x✝¹ : t ∈ range (block p 2);  n : wid p k m ≤ block p 0 * block p 1 * block p 8 * t;  j : ℕ
  --> hj : j ∈ range (min (block p 0 * block p 1 * block p 8 * t) m + 1);  u : ℕ
  --> x✝ : u ∈ range (block p 0 * block p 1 * block p 8);  l : ℕ;  hl : l ∈ range (min u (m - j) + 1)
  --> ⊢ ¬(6 * k ≤ m - j - l ∧ … + u + f < wid p k (m - j - l + (… + u + f)))
  rw [mem_range] at hj hl
  --> hj : j < min (block p 0 * block p 1 * block p 8 * t) m + 1;  hl : l < min u (m - j) + 1
  --> ⊢ ¬(6 * (fun t j => k) u l ≤ (fun t => HSub.hSub (m - j)) u l ∧ (fun t_1 j => … + t_1 + f) u l < wid ((fun t j => p) u l) ((fun t j => k) u l) ((fun t => HSub.hSub (m - j)) u l + (fun t_1 j => … + t_1 + f) u l))
  generalize block p 0 * block p 1 * block p 8 * t = b at n hj ⊢
  --> b : ℕ;  n : wid p k m ≤ b;  hj : j < min b m + 1
  --> ⊢ ¬(… ∧ (fun t j => b + t + f) u l < wid ((fun t j => p) u l) ((fun t j => k) u l) ((fun t => HSub.hSub (m - j)) u l + (fun t j => b + t + f) u l))
  have := s.anti k m k (m - j - l + (b + u + f)) le_rfl (by omega)
  --> this : wid p k (m - j - l + (b + u + f)) ≤ wid p k m
  beta_reduce; /-> ⊢ ¬(6 * k ≤ m - j - l ∧ b + u + f < wid p k (m - j - l + (b + u + f))) -/ omega

lemma Sound.tall (s : Sound p) (f : ℕ) : Tot (dco p f) (logs p) (degrees p) (tall p) := (s.tot f).mono le_rfl le_rfl s.b1

lemma Sound.trace_eq (s : Sound p) {H : ℝ} {u} (h : ∀ k m f, cx (u k m f) = tc (2 * H) (rowc p f k) 0 (Numerics.tall p) m) {f : ℕ} (hf : f < 2) (k m : ℕ) :
    cx (trace u f k m) = trc p H f k m := by
  have r0 : ∀ k, rowc p 0 k = dco p 0 k := fun k => by ext a b; /-> a b : ℕ  ⊢ rowc p 0 k a b = dco p 0 k a b -/ simp [rowc, dco]
  have r1 : rowc p 1 k = Db (dco p 0) k := by ext a b; /-> a b : ℕ  ⊢ rowc p 1 k a b = Db (dco p 0) k a b -/ simp [rowc, Db, dco]
  unfold trace trc
  --> ⊢ (cx fun e => if f = 0 then u k m 0 e else ↑(m + 1) * u k (m + 1) 0 e + u (k + 1) (m + 1) 0 e + 2 * u k m 1 e) = tc (2 * ↑H) (dco p f k) 0 (Numerics.tall p) m
  interval_cases f
  --> hf : 0 < 2
  --> ⊢ (cx fun e => if 0 = 0 then u k m 0 e else …) = tc (2 * ↑H) (dco p 0 k) 0 (Numerics.tall p) m
  · simp only [if_true, h, r0]
  --> hf : 1 < 2
  --> ⊢ (cx fun e => if 1 = 0 then u k m 0 e else …) = tc (2 * ↑H) (dco p 1 k) 0 (Numerics.tall p) m
  · rw [dco, tc_dx _ (s.tall 0) fun k b => co_zero s.t (by omega)]
    --> ⊢ … = (↑m + 1) * tc (2 * ↑H) (dco p 0 k) 0 (Numerics.tall p) (m + 1) + tc (2 * ↑H) (dco p 0 (k + 1)) 0 (Numerics.tall p) (m + 1) + 2 * tc (2 * ↑H) (Db (dco p 0) k) 0 (Numerics.tall p) m
    simp only [one_ne_zero, if_false, cx_add, cx_mul, h, r0, r1]; push_cast; /-> ⊢ … = (↑m + 1) * tc (2 * ↑H) (dco p 0 k) 0 (Numerics.tall p) (m + 1) + tc (2 * ↑H) (dco p 0 (k + 1)) 0 (Numerics.tall p) (m + 1) + 2 * tc (2 * ↑H) (Db (dco p 0) k) 0 (Numerics.tall p) m -/ rfl

def ev (n : ℕ) (u : ℕ → ℕ → ℝ) (z : ℕ → ℝ) : ℂ := ∑ j ∈ range n, cx (u j) * cx z ^ j
def pw (z : ℕ → ℝ) (j e : ℕ) : ℝ := cpow (z 0) (z 1) j e
def dot (n : ℕ) (u z : ℕ → ℕ → ℝ) (e : ℕ) : ℝ := ∑ j ∈ range n, cmul (u j 0) (u j 1) (z j 0) (z j 1) e
def lev (g n : ℕ) (u z : ℕ → ℕ → ℝ) (i e : ℕ) : ℝ := dot (min g (n - g * i)) (fun j => u (g * i + j)) z e

lemma cx_pw (z : ℕ → ℝ) (j : ℕ) : cx (pw z j) = cx z ^ j := cx_cpow ..

lemma cx_dot (n u z) : cx (dot n u (pw z)) = ev n u z :=
  (cx_sum _ _).trans (sum_congr rfl fun j _ => (cx_cmul (u j) (pw z j)).trans (by rw [cx_pw]))

lemma ev_lev {g n n' : ℕ} (h : n ≤ g * n') (u z) : ev n' (lev g n u (pw z)) (pw z g) = ev n u z := by
  conv_rhs => rw [ev, ← min_eq_right h, sum_min, ← sum_blocks]
  --> ⊢ ev n' (lev g n u (pw z)) (pw z g) = ∑ i ∈ range n', ∑ j ∈ range g, if g * i + j < n then cx (u (g * i + j)) * cx z ^ (g * i + j) else 0
  refine sum_congr rfl fun i _ => ?_
  --> i : ℕ;  x✝ : i ∈ range n'  ⊢ cx (lev g n u (pw z) i) * cx (pw z g) ^ i = …
  rw [show cx (lev g n u (pw z) i) = _ from cx_dot .., ev, sum_mul, sum_min, cx_pw]
  --> ⊢ (∑ u_1 ∈ range g, if u_1 < n - g * i then cx (u (g * i + u_1)) * cx z ^ u_1 * (cx z ^ g) ^ i else 0) = …
  exact sum_congr rfl fun j _ => if_congr (by omega) (by ring) rfl

def moved (H Y h : ℝ) (t j e : ℕ) : ℝ := t.choose j * cmul (cpow 0 h j 0) (cpow 0 h j 1) (cpow H Y (t - j) 0) (cpow H Y (t - j) 1) e

def half (n : ℕ) (H Y h x : ℝ) (d : ℕ → ℕ → ℝ) (i odd e : ℕ) : ℝ :=
  ∑ j ∈ range n, dot (2 * n) (fun t => d (2 * n * i + t)) (fun t => moved H Y h t (2 * j + odd)) e * x ^ (2 * j + odd)

lemma half_eq (n : ℕ) (H Y h x : ℝ) (d) (i : ℕ) {s : ℝ} (hs : s ^ 2 = 1) :
    cx (fun e => half n H Y h x d i 0 e + s * half n H Y h x d i 1 e) = ∑ t ∈ range (2 * n), cx (d (2 * n * i + t)) * ⟨H, Y + h * (s * x)⟩ ^ t := by
  have e : ∀ e, half n H Y h x d i 0 e + s * half n H Y h x d i 1 e =
      ∑ j ∈ range (2 * n), (s * x) ^ j * dot (2 * n) (fun t => d (2 * n * i + t)) (fun t => moved H Y h t j) e := fun e => by
    --> e : ℕ
    --> ⊢ … = ∑ j ∈ range (2 * n), (s * x) ^ j * dot (2 * n) (fun t => d (2 * n * i + t)) (fun t => moved H Y h t j) e
    rw [← sum_blocks, half, half, mul_sum, ← sum_add_distrib]
    --> ⊢ ∑ x_1 ∈ range n, (dot (2 * n) (fun t => d (2 * n * i + t)) (fun t => moved H Y h t (2 * x_1 + 0)) e * x ^ (2 * x_1 + 0) + s * (dot (2 * n) (fun t => d (2 * n * i + t)) (fun t => moved H Y h t (2 * x_1 + 1)) e * x ^ (2 * x_1 + 1))) = ∑ i_1 ∈ range n, ∑ j ∈ range 2, (s * x) ^ (2 * i_1 + j) * dot (2 * n) (fun t => d (2 * n * i + t)) (fun t => moved H Y h t (2 * i_1 + j)) e
    refine sum_congr rfl fun j _ => ?_
    --> j : ℕ;  x✝ : j ∈ range n
    --> ⊢ dot (2 * n) (fun t => d (2 * n * i + t)) (fun t => moved H Y h t (2 * j + 0)) e * x ^ (2 * j + 0) + s * (dot (2 * n) (fun t => d (2 * n * i + t)) (fun t => moved H Y h t (2 * j + 1)) e * x ^ (2 * j + 1)) = ∑ j_1 ∈ range 2, (s * x) ^ (2 * j + j_1) * dot (2 * n) (fun t => d (2 * n * i + t)) (fun t => moved H Y h t (2 * j + j_1)) e
    simp only [sum_range_succ, sum_range_zero, mul_pow, pow_add, pow_mul s, hs]; /-> ⊢ … * (x ^ (2 * j) * x ^ 0) + s * (… * (x ^ (2 * j) * x ^ 1)) = 0 + 1 ^ j * x ^ (2 * j) * (s ^ 0 * x ^ 0) * dot (2 * n) (fun t => d (2 * n * i + t)) (fun t => moved H Y h t (2 * j + 0)) e + 1 ^ j * x ^ (2 * j) * (s ^ 1 * x ^ 1) * dot (2 * n) (fun t => d (2 * n * i + t)) (fun t => moved H Y h t (2 * j + 1)) e -/ ring
  have m : ∀ t j, cx (moved H Y h t j) = t.choose j * ((⟨0, h⟩ : ℂ) ^ j * (⟨H, Y⟩ : ℂ) ^ (t - j)) := fun t j => by
    --> t j : ℕ
    --> ⊢ cx (moved H Y h t j) = ↑(t.choose j) * ({ re := 0, im := h } ^ j * { re := H, im := Y } ^ (t - j))
    rw [← cx_cpow, ← cx_cpow, ← cx_cmul]; /-> ⊢ cx (moved H Y h t j) = ↑(t.choose j) * cx (cmul (cpow 0 h j 0) (cpow 0 h j 1) (cpow H Y (t - j) 0) (cpow H Y (t - j) 1)) -/ exact cx_mul _ _
  simp only [e, cx_sum, cx_mul]
  --> ⊢ ∑ x_1 ∈ range (2 * n), ↑((s * x) ^ x_1) * cx (dot (2 * n) (fun t => d (2 * n * i + t)) fun t => moved H Y h t x_1) = …
  unfold dot
  --> ⊢ (∑ x_1 ∈ range (2 * n), ↑((s * x) ^ x_1) * cx fun e => ∑ j ∈ range (2 * n), cmul ((fun t => d (2 * n * i + t)) j 0) ((fun t => d (2 * n * i + t)) j 1) ((fun t => moved H Y h t x_1) j 0) ((fun t => moved H Y h t x_1) j 1) e) = …
  simp only [cx_sum, cx_cmul, m, mul_sum]
  --> ⊢ ∑ x_1 ∈ range (2 * n), ∑ i_1 ∈ range (2 * n), ↑((s * x) ^ x_1) * (cx (d (2 * n * i + i_1)) * (↑(i_1.choose x_1) * ({ re := 0, im := h } ^ x_1 * { re := H, im := Y } ^ (i_1 - x_1)))) = …
  rw [sum_comm]
  --> ⊢ ∑ y ∈ range (2 * n), ∑ x_1 ∈ range (2 * n), ↑((s * x) ^ x_1) * (cx (d (2 * n * i + y)) * (↑(y.choose x_1) * ({ re := 0, im := h } ^ x_1 * { re := H, im := Y } ^ (y - x_1)))) = …
  refine sum_congr rfl fun t ht => ?_
  --> t : ℕ;  ht : t ∈ range (2 * n)
  --> ⊢ ∑ x_1 ∈ range (2 * n), ↑((s * x) ^ x_1) * (cx (d (2 * n * i + t)) * (↑(t.choose x_1) * ({ re := 0, im := h } ^ x_1 * { re := H, im := Y } ^ (t - x_1)))) = …
  rw [show (⟨H, Y + h * (s * x)⟩ : ℂ) = (s * x : ℝ) * ⟨0, h⟩ + ⟨H, Y⟩ by apply Complex.ext <;> simp; ring, add_pow, mul_sum]
  --> ⊢ … = ∑ i_1 ∈ range (t + 1), cx (d (2 * n * i + t)) * ((↑(s * x) * { re := 0, im := h }) ^ i_1 * { re := H, im := Y } ^ (t - i_1) * ↑(t.choose i_1))
  refine (sum_subset_zero_on_sdiff (range_subset_range.2 (mem_range.1 ht)) (fun j hj => ?_) fun j _ => by push_cast; ring).symm
  --> j : ℕ;  hj : j ∈ range (2 * n) \ range t.succ
  --> ⊢ ↑((s * x) ^ j) * (cx (d (2 * n * i + t)) * (↑(t.choose j) * ({ re := 0, im := h } ^ j * { re := H, im := Y } ^ (t - j)))) = 0
  simp [Nat.choose_eq_zero_of_lt (show t < j by simp at hj; /-> hj : j < 2 * n ∧ t < j -/ omega)]

def value (p : ℕ) (H Y : ℝ) (ua : ℕ → ℕ → ℕ → ℝ) : ℝ :=
  let zb := pw (cpow H Y (2 * block p 3))
  let zc := pw (zb (block p 5))
  let ud := fun k e => dot (block p 7) (lev (block p 5) (block p 6) (lev (block p 5) (block p 4) (ua k) zb) zc) (pw (zc (block p 5))) e / k.factorial
  let lb := pw (log_part p H Y)
  dot (logs p / 12 + 1) (lev 12 (logs p) ud lb) (pw (lb 12)) 0

/-- The holomorphic function whose real part is the piece on the line `w.re = H`. -/
def ext (p : ℕ) (H : ℝ) (f : ℕ) (w : ℂ) : ℂ :=
  ∑ k ∈ range (logs p), (∑ m ∈ range (degrees p), trc p H f k m * w ^ m) * lg (Complex.log (gam p * w)) k

lemma Sound.F_eq (s : Sound p) (f : ℕ) (x y : ℝ) : F f p x y = (ext p (x - X (centre p 0)) f (wz p x y)).re :=
  congrArg Complex.re ((s.tall f).line (by simp [wz_eq]; /-> ⊢ ↑x - ↑(X (centre p 0)) + -((↑y - ↑(X (centre p 1))) * I) = 2 * (↑x - ↑(X (centre p 0))) - (↑x - ↑(X (centre p 0)) + (↑y - ↑(X (centre p 1))) * I) -/ ring))

lemma log_eq {z : ℂ} (h : 0 < z.re) : Complex.log z = ⟨Real.log (z.re * z.re + z.im * z.im) / 2, Real.arctan (z.im / z.re)⟩ := by
  apply Complex.ext
  --> ⊢ (Complex.log z).re = { re := Real.log (z.re * z.re + z.im * z.im) / 2, im := Real.arctan (z.im / z.re) }.re
  · rw [Complex.log_re, Complex.norm_def, Real.log_sqrt (Complex.normSq_nonneg z)]; /-> ⊢ Real.log (Complex.normSq z) / 2 = … -/ rfl
  --> ⊢ (Complex.log z).im = { re := Real.log (z.re * z.re + z.im * z.im) / 2, im := Real.arctan (z.im / z.re) }.im
  · have := abs_lt.1 (Complex.abs_arg_lt_pi_div_two_iff.2 (.inl h))
    --> this : -(Real.pi / 2) < z.arg ∧ z.arg < Real.pi / 2
    rw [Complex.log_im, ← Complex.tan_arg, Real.arctan_tan this.1 this.2]

lemma Sound.longer (s : Sound p) (H : ℝ) (f k : ℕ) (w : ℂ) {N : ℕ} (h : degrees p ≤ N) :
    ∑ m ∈ range (degrees p), trc p H f k m * w ^ m = ∑ m ∈ range N, trc p H f k m * w ^ m :=
  sum_subset (range_subset_range.2 h) fun m _ n => mul_eq_zero_of_left ((s.tall f).tc_zero _ (by simp at n; omega) _) _

def atNode (p : ℕ) (H Y h x s : ℝ) (f : ℕ) : ℝ := value p H (Y + h * (s * x)) fun k i e =>
  half (block p 3) H Y h x (trace (third p H) f k) i 0 e + s * half (block p 3) H Y h x (trace (third p H) f k) i 1 e

lemma Sound.node_eq (s : Sound p) {H Y h x σ : ℝ} (hs : σ ^ 2 = 1) {f : ℕ} (hf : f < 2)
    (pos : logs p ≤ 1 ∨ 0 < sgn (side p 0) * H + sgn (side p 1) * (Y + h * (σ * x))) :
    atNode p H Y h x σ f = (ext p H f ⟨H, Y + h * (σ * x)⟩).re := by
  refine congrArg Complex.re ((cx_dot ..).trans ?_)
  rw [ev_lev (by omega)]
  refine sum_congr rfl fun k hk => ?_
  --> k : ℕ;  hk : k ∈ range (logs p)  ⊢ (long)
  have l : cx (log_part p H (Y + h * (σ * x))) ^ k = Complex.log (gam p * ⟨H, Y + h * (σ * x)⟩) ^ k := by
    by_cases c : logs p ≤ 1
    --> c : logs p ≤ 1
    · simp [show k = 0 by simp at hk; /-> hk : k < logs p -/ omega]
    --> c : ¬logs p ≤ 1
    rw [log_eq (by simpa [gam] using pos.resolve_left c)]
    --> ⊢ … = { re := Real.log (….re * (gam p * { re := H, im := Y + h * (σ * x) }).re + (gam p * { re := H, im := Y + h * (σ * x) }).im * (gam p * { re := H, im := Y + h * (σ * x) }).im) / 2, im := Real.arctan ((gam p * { re := H, im := Y + h * (σ * x) }).im / (gam p * { re := H, im := Y + h * (σ * x) }).re) } ^ k
    simp [cx, log_part, c, gam, sub_eq_add_neg]
  simp only [div_eq_inv_mul, cx_mul, cx_dot, ev_lev s.b4, ev_lev s.b3, l, lg]
  rw [s.longer _ _ _ _ s.b2, ← sum_blocks]
  simp only [ev, half_eq _ _ _ _ _ _ _ hs, s.trace_eq (s.third_eq H) hf, cx_cpow, sum_mul, mul_sum]
  exact sum_congr rfl fun i _ => sum_congr rfl fun j _ => by push_cast; ring

def circleBound (p : ℕ) (H Y ρ : ℝ) (f : ℕ) : ℝ :=
  (if logs p ≤ 1 then 1 else 55 * (2 * (√(H ^ 2 + Y ^ 2) + ρ) + 1 / (√(H ^ 2 + Y ^ 2) - ρ))) *
    ∑ m ∈ range (degrees p), (√(H ^ 2 + Y ^ 2) + ρ) ^ m * ∑ k ∈ range (logs p), (|trace (third p H) f k m 0| + |trace (third p H) f k m 1|)

lemma Sound.circle (s : Sound p) {H Y ρ : ℝ} {f : ℕ} (hf : f < 2) {w : ℂ} (hw : ‖w - ⟨H, Y⟩‖ ≤ ρ)
    (pos : logs p ≤ 1 ∨ 0 ≤ sgn (side p 0) * H + sgn (side p 1) * Y ∧ ρ ^ 2 < H ^ 2 + Y ^ 2) :
    DifferentiableAt ℂ (ext p H f) w ∧ ‖ext p H f w‖ ≤ circleBound p H Y ρ f := by
  have n0 : √(H ^ 2 + Y ^ 2) = ‖(⟨H, Y⟩ : ℂ)‖ := (Complex.norm_eq_sqrt_sq_add_sq ⟨H, Y⟩).symm
  obtain ⟨lo, hi⟩ := abs_le.1 ((abs_norm_sub_norm_le _ _).trans hw)
  --> lo : -ρ ≤ ‖w‖ - ‖{ re := H, im := Y }‖;  hi : ‖w‖ - ‖{ re := H, im := Y }‖ ≤ ρ
  rw [← n0] at lo hi
  --> lo : -ρ ≤ ‖w‖ - √(H ^ 2 + Y ^ 2);  hi : ‖w‖ - √(H ^ 2 + Y ^ 2) ≤ ρ
  have key : ∀ k ∈ range (logs p), DifferentiableAt ℂ (fun w => lg (Complex.log (gam p * w)) k) w ∧
      ‖lg (Complex.log (gam p * w)) k‖ ≤ if logs p ≤ 1 then 1 else 55 * (2 * (√(H ^ 2 + Y ^ 2) + ρ) + 1 / (√(H ^ 2 + Y ^ 2) - ρ)) := fun k hk => by
    --> k : ℕ;  hk : k ∈ range (logs p)
    --> ⊢ DifferentiableAt ℂ (fun w => lg (Complex.log (gam p * w)) k) w ∧ ‖lg (Complex.log (gam p * w)) k‖ ≤ if logs p ≤ 1 then 1 else 55 * (2 * (√(H ^ 2 + Y ^ 2) + ρ) + 1 / (√(H ^ 2 + Y ^ 2) - ρ))
    split_ifs with c
    --> c : logs p ≤ 1
    --> ⊢ DifferentiableAt ℂ (fun w => lg (Complex.log (gam p * w)) k) w ∧ ‖lg (Complex.log (gam p * w)) k‖ ≤ 1
    · simp [show k = 0 by simp at hk; omega, lg]
    --> c : ¬logs p ≤ 1  ⊢ … ∧ ‖lg (Complex.log (gam p * w)) k‖ ≤ …
    obtain ⟨a, b⟩ := pos.resolve_left c
    --> a : 0 ≤ sgn (side p 0) * H + sgn (side p 1) * Y;  b : ρ ^ 2 < H ^ 2 + Y ^ 2
    have b := Real.lt_sqrt_of_sq_lt b
    --> b : ρ < √(H ^ 2 + Y ^ 2)
    obtain ⟨g1, g2⟩ := gam_norm p
    --> g1 : 1 ≤ ‖gam p‖;  g2 : ‖gam p‖ ≤ 2
    have sl : gam p * w ∈ Complex.slitPlane := by
      have u : ‖gam p * w - gam p * ⟨H, Y⟩‖ ^ 2 < ‖gam p * ⟨H, Y⟩‖ ^ 2 := by
        rw [← mul_sub, norm_mul, norm_mul, ← n0]; gcongr; /-> ⊢ ‖w - { re := H, im := Y }‖ < √(H ^ 2 + Y ^ 2) -/ linarith
      have v : 0 ≤ (gam p * ⟨H, Y⟩).re := by simpa [gam] using a
      generalize gam p * w = z at u; generalize gam p * ⟨H, Y⟩ = z0 at u v
      --> z z0 : ℂ;  u : ‖z - z0‖ ^ 2 < ‖z0‖ ^ 2;  v : 0 ≤ z0.re  ⊢ z ∈ Complex.slitPlane
      rw [Complex.mem_slitPlane_iff]
      --> ⊢ 0 < z.re ∨ z.im ≠ 0
      by_contra! n
      --> n : z.re ≤ 0 ∧ z.im = 0  ⊢ False
      simp only [Complex.sq_norm, Complex.normSq_apply, Complex.sub_re, Complex.sub_im, n.2] at u
      --> u : (z.re - z0.re) * (z.re - z0.re) + (0 - z0.im) * (0 - z0.im) < z0.re * z0.re + z0.im * z0.im
      nlinarith [n.1]
    refine ⟨(((differentiableAt_id.const_mul _).clog sl).pow k).div_const _, ?_⟩
    --> ⊢ ‖lg (Complex.log (gam p * w)) k‖ ≤ 55 * (2 * (√(H ^ 2 + Y ^ 2) + ρ) + 1 / (√(H ^ 2 + Y ^ 2) - ρ))
    have z0 := norm_pos_iff.2 (Complex.slitPlane_ne_zero sl)
    --> z0 : 0 < ‖gam p * w‖
    have z1 : ‖gam p * w‖ ≤ 2 * (√(H ^ 2 + Y ^ 2) + ρ) := by rw [norm_mul]; gcongr; /-> ⊢ ‖w‖ ≤ √(H ^ 2 + Y ^ 2) + ρ -/ linarith
    have z2 : √(H ^ 2 + Y ^ 2) - ρ ≤ ‖gam p * w‖ := by rw [norm_mul]; /-> ⊢ √(H ^ 2 + Y ^ 2) - ρ ≤ ‖gam p‖ * ‖w‖ -/ nlinarith [norm_nonneg w]
    grw [lg_le, log_norm, Real.exp_add, exp_four, Real.exp_abs_le, Real.exp_neg, Real.exp_log z0, mul_comm, ← one_div]
    --> ⊢ 55 * (‖gam p * w‖ + 1 / ‖gam p * w‖) ≤ 55 * (2 * (√(H ^ 2 + Y ^ 2) + ρ) + 1 / (√(H ^ 2 + Y ^ 2) - ρ))
    exact mul_le_mul_of_nonneg_left (add_le_add z1 (one_div_le_one_div_of_le (by linarith) z2)) (by norm_num)
  refine ⟨.fun_sum fun k hk => .fun_mul (by fun_prop) (key k hk).1, ?_⟩
  --> ⊢ ‖ext p H f w‖ ≤ circleBound p H Y ρ f
  simp only [ext, circleBound, mul_sum, sum_mul]
  --> ⊢ ‖∑ x ∈ range (logs p), ∑ i ∈ range (degrees p), trc p H f x i * w ^ i * lg (Complex.log (gam p * w)) x‖ ≤ ∑ x ∈ range (degrees p), ∑ i ∈ range (logs p), (if logs p ≤ 1 then 1 else 55 * (2 * (√(H ^ 2 + Y ^ 2) + ρ) + 1 / (√(H ^ 2 + Y ^ 2) - ρ))) * ((√(H ^ 2 + Y ^ 2) + ρ) ^ x * (|trace (third p H) f i x 0| + |trace (third p H) f i x 1|))
  rw [sum_comm]
  --> ⊢ ‖∑ y ∈ range (degrees p), ∑ x ∈ range (logs p), trc p H f x y * w ^ y * lg (Complex.log (gam p * w)) x‖ ≤ …
  refine norm_sum_le_of_le _ fun m _ => norm_sum_le_of_le _ fun k hk => ?_
  --> m : ℕ;  x✝ : m ∈ range (degrees p);  k : ℕ;  hk : k ∈ range (logs p)
  --> ⊢ ‖trc p H f k m * w ^ m * lg (Complex.log (gam p * w)) k‖ ≤ … * ((√(H ^ 2 + Y ^ 2) + ρ) ^ m * (|trace (third p H) f k m 0| + |trace (third p H) f k m 1|))
  have b := (key k hk).2
  --> b : ‖lg (Complex.log (gam p * w)) k‖ ≤ if logs p ≤ 1 then 1 else 55 * (2 * (√(H ^ 2 + Y ^ 2) + ρ) + 1 / (√(H ^ 2 + Y ^ 2) - ρ))
  rw [← s.trace_eq (s.third_eq H) hf, mul_comm, mul_comm (cx _)]
  --> ⊢ ‖lg (Complex.log (gam p * w)) k * (w ^ m * cx (trace (third p H) f k m))‖ ≤ …
  exact norm_mul_le_of_le b (norm_mul_le_of_le (by rw [norm_pow]; gcongr; linarith) (le_l1 _))

def single (g o : ℕ) (x s : ℝ) : ℝ := ∑ f ∈ range 2, if f + segment g o 0 = 0 then 0 else
  |atNode (group g 0) (across (group g 0) g) (along (group g 0) g o) (extent g o) x s f -
    atNode (segment g o 0) (across (segment g o 0) g) (along (segment g o 0) g o) (extent g o) x s f|

def jumpBound (g o : ℕ) : ℝ := lagrange * (∑ j ∈ range (node_count (segment g o 3)),
    (single g o (half_node (segment g o 3) j) (-1) + single g o (half_node (segment g o 3) j) 1) +
  remainder (segment g o 3) (contour g o) * ∑ f ∈ range 2,
    (circleBound (group g 0) (across (group g 0) g) (along (group g 0) g o) (extent g o * contour g o) f +
     circleBound (segment g o 0) (across (segment g o 0) g) (along (segment g o 0) g o) (extent g o * contour g o) f))

set_option maxRecDepth 10000 in
set_option maxHeartbeats 2000000 in
lemma jumps_eq (g : ℕ) : jumps g = ∑ o ∈ range (group g 2), |jumpBound g o| := rfl

def Nodes (s : ℕ) : Prop := 0 < node_count s ∧ (∀ j < 2 * node_count s, |node s j| ≤ 1 ∧ 0 < node_product s j) ∧
  ∀ i < 2 * node_count s + 1, lebesgue s (node_break s i) (node_break s (i + 1)) = 0

lemma cover (b : ℕ → ℝ) {t : ℝ} (n : ℕ) (h0 : b 0 ≤ t) (h1 : t ≤ b (n + 1)) : ∃ i < n + 1, b i ≤ t ∧ t ≤ b (i + 1) := by
  induction n with
  | zero => exact ⟨0, one_pos, h0, h1⟩
  | succ n ih =>
    rcases le_total t (b (n + 1)) with c | c
    · exact (ih c).imp fun i h => ⟨by omega, h.2⟩
    · exact ⟨n + 1, by omega, c, h1⟩

lemma Nodes.bound {s : ℕ} (h : Nodes s) (l0 : 0 < lagrange) {t : ℝ} (ht : |t| ≤ 1) (j : ℕ) (hj : j < 2 * node_count s) :
    ∏ k ∈ (range (2 * node_count s)).erase j, |t - node s k| ≤ lagrange * node_product s j := by
  obtain ⟨i, hi, a, b⟩ := cover (node_break s) (t := t) (2 * node_count s) (by simpa [node_break] using (abs_le.1 ht).1)
    (by simpa [node_break] using (abs_le.1 ht).2)
  --> i : ℕ;  hi : i < 2 * node_count s + 1;  a : node_break s i ≤ t;  b : t ≤ node_break s (i + 1)
  have e := sum_eq_zero_iff.1 (Nat.cast_eq_zero.1 (h.2.2 i hi)) j (mem_range.2 hj)
  --> e : (if 0 < (fun k => max (node s k - node_break s i) (node_break s (i + 1) - node s k)) j ∧ (∏ k ∈ range (2 * node_count s), (fun k => max (node s k - node_break s i) (node_break s (i + 1) - node s k)) k) / lagrange ≤ (fun k => max (node s k - node_break s i) (node_break s (i + 1) - node s k)) j * node_product s j then 0 else 1) = 0
  simp only [ite_eq_left_iff, one_ne_zero, imp_false, not_not] at e
  --> e : 0 < max (node s j - node_break s i) (node_break s (i + 1) - node s j) ∧ (∏ x ∈ range (2 * node_count s), max (node s x - node_break s i) (node_break s (i + 1) - node s x)) / lagrange ≤ max (node s j - node_break s i) (node_break s (i + 1) - node s j) * node_product s j
  obtain ⟨e0, e⟩ := e
  --> e0 : 0 < max (node s j - node_break s i) (node_break s (i + 1) - node s j)
  --> e : (∏ x ∈ range (2 * node_count s), max (node s x - node_break s i) (node_break s (i + 1) - node s x)) / lagrange ≤ max (node s j - node_break s i) (node_break s (i + 1) - node s j) * node_product s j
  rw [← mul_prod_erase _ _ (mem_range.2 hj), mul_div_assoc, mul_le_mul_iff_right₀ e0, div_le_iff₀' l0] at e
  --> e : ∏ x ∈ (range (2 * node_count s)).erase j, … ≤ lagrange * node_product s j
  exact (prod_le_prod (fun _ _ => abs_nonneg _) fun k _ => abs_sub_le_iff.2 ⟨le_max_of_le_right (by linarith), le_max_of_le_left (by linarith)⟩).trans e

/-- Test `o` of group `g` has succeeded. -/
def Passed (g o : ℕ) : Prop := ∀ f < 2, f + segment g o 0 ≠ 0 → ∀ y ∈ Set.Icc (X (segment g o 1)) (X (segment g o 2)),
  |F f (group g 0) (X (group g 1)) y - F f (segment g o 0) (X (group g 1)) y| ≤ eps

lemma flag {P : Prop} [Decidable P] (h : (if P then 1 else 0) = 1) : P := by by_contra n; simp [n] at h

theorem passed_nodes {g o : ℕ} (sA : Sound (group g 0)) (sB : Sound (segment g o 0)) (ns : Nodes (segment g o 3)) (l0 : 0 < lagrange)
    (R1 : 1 < contour g o) (h0 : 0 < extent g o) (cA : clear (group g 0) g o = 1) (cB : clear (segment g o 0) g o = 1)
    (ho : o < group g 2) (h : jumps g ≤ eps) : Passed g o := by
  intro f hf nz y hy
  --> f : ℕ;  hf : f < 2;  nz : f + segment g o 0 ≠ 0;  y : ℝ
  --> hy : y ∈ Set.Icc (X (segment g o 1)) (X (segment g o 2))
  --> ⊢ |F f (group g 0) (X (group g 1)) y - F f (segment g o 0) (X (group g 1)) y| ≤ eps
  rw [jumps_eq] at h
  --> h : ∑ o ∈ range (group g 2), |jumpBound g o| ≤ eps
  refine le_trans ?_ ((le_abs_self _).trans ((single_le_sum (fun o _ => abs_nonneg (jumpBound g o)) (mem_range.2 ho)).trans h))
  --> ⊢ |F f (group g 0) (X (group g 1)) y - F f (segment g o 0) (X (group g 1)) y| ≤ jumpBound g o
  obtain ⟨t, ht, rfl⟩ : ∃ t : ℝ, |t| ≤ 1 ∧ y = middle g o + extent g o * t := ⟨(y - middle g o) / extent g o, by
    --> ⊢ |(y - middle g o) / extent g o| ≤ 1
    rw [abs_div, abs_of_pos h0, div_le_one h0, abs_le, middle, extent]; constructor <;> linarith [hy.1, hy.2], by field_simp; /-> ⊢ y = middle g o + (y - middle g o) -/ ring⟩
  --> ⊢ |F f (group g 0) (X (group g 1)) (middle g o + extent g o * t) - F f (segment g o 0) (X (group g 1)) (middle g o + extent g o * t)| ≤ jumpBound g o
  have side : ∀ p, Sound p → clear p g o = 1 → ∀ f < 2, ∃ G : ℂ → ℂ, F f p (X (group g 1)) (middle g o + extent g o * t) = (G t).re ∧
      (∀ x σ : ℝ, σ ^ 2 = 1 → |σ * x| ≤ 1 → atNode p (across p g) (along p g o) (extent g o) x σ f = (G (σ * x : ℝ)).re) ∧
      ∀ z : ℂ, ‖z‖ ≤ contour g o → DifferentiableAt ℂ G z ∧ ‖G z‖ ≤ circleBound p (across p g) (along p g o) (extent g o * contour g o) f := by
    intro p s c f hf
    --> hf✝ : f✝ < 2;  nz : f✝ + segment g o 0 ≠ 0;  p : ℕ;  s : Sound p;  c : clear p g o = 1
    have c := flag c
    --> c : logs p ≤ 1 ∨ extent g o < sgn (side p 0) * across p g + sgn (side p 1) * along p g o ∧ (extent g o * contour g o) ^ 2 < across p g ^ 2 + along p g o ^ 2
    refine ⟨fun z => ext p (across p g) f (⟨across p g, along p g o⟩ + I * extent g o * z), ?_, fun x σ hs hx => ?_, fun z hz => ?_⟩
    --> ⊢ … = ((fun z => ext p (across p g) f ({ re := across p g, im := along p g o } + I * ↑(extent g o) * z)) ↑t).re
    · rw [s.F_eq]; congr 2; apply Complex.ext <;> simp [wz, across, along]; /-> ⊢ middle g o + extent g o * t - X (centre p 1) = middle g o - X (centre p 1) + extent g o * t -/ ring
    --> x σ : ℝ;  hs : σ ^ 2 = 1;  hx : |σ * x| ≤ 1
    --> ⊢ … = ((fun z => ext p (across p g) f ({ re := across p g, im := along p g o } + I * ↑(extent g o) * z)) ↑(σ * x)).re
    · rw [s.node_eq hs hf (c.imp_right fun c => by rcases sgn_cases (side p 1) with e | e <;> rw [e] at c ⊢ <;> nlinarith [abs_le.1 hx, c.1])]
      --> ⊢ (ext p (across p g) f { re := across p g, im := along p g o + extent g o * (σ * x) }).re = …
      congr 2; /-> ⊢ … = … + I * ↑(extent g o) * ↑(σ * x) -/ apply Complex.ext <;> simp
    --> z : ℂ;  hz : ‖z‖ ≤ contour g o
    --> ⊢ DifferentiableAt ℂ (fun z => ext p (across p g) f ({ re := across p g, im := along p g o } + I * ↑(extent g o) * z)) z ∧ ‖(fun z => ext p (across p g) f ({ re := across p g, im := along p g o } + I * ↑(extent g o) * z)) z‖ ≤ …
    · obtain ⟨a, b⟩ := s.circle (H := across p g) (Y := along p g o) (ρ := extent g o * contour g o) (w := ⟨across p g, along p g o⟩ + I * extent g o * z) hf
        (by simpa [abs_of_pos h0, h0] using hz) (c.imp_right (And.imp_left fun c => by linarith))
      --> a : DifferentiableAt ℂ (ext p (across p g) f) ({ re := across p g, im := along p g o } + I * ↑(extent g o) * z)
      --> b : ‖ext p (across p g) f ({ re := across p g, im := along p g o } + I * ↑(extent g o) * z)‖ ≤ circleBound p (across p g) (along p g o) (extent g o * contour g o) f
      exact ⟨a.comp (g := ext p (across p g) f) z (by fun_prop), b⟩
  have pos : ∀ p, Sound p → clear p g o = 1 → ∀ f ∈ range 2, 0 ≤ circleBound p (across p g) (along p g o) (extent g o * contour g o) f :=
    fun p s c f hf => (side p s c f (mem_range.1 hf)).elim fun G h => (norm_nonneg _).trans (h.2.2 0 (by simp; linarith)).2
  obtain ⟨A, eA, nA, dA⟩ := side _ sA cA f hf
  --> A : ℂ → ℂ;  eA : F f (group g 0) (X (group g 1)) (middle g o + extent g o * t) = (A ↑t).re
  --> nA : ∀ (x σ : ℝ), σ ^ 2 = 1 → |σ * x| ≤ 1 → atNode (group g 0) (across (group g 0) g) (along (group g 0) g o) (extent g o) x σ f = (A ↑(σ * x)).re
  --> dA : ∀ (z : ℂ), ‖z‖ ≤ contour g o → DifferentiableAt ℂ A z ∧ ‖A z‖ ≤ circleBound (group g 0) (across (group g 0) g) (along (group g 0) g o) (extent g o * contour g o) f
  obtain ⟨B, eB, nB, dB⟩ := side _ sB cB f hf
  --> B : ℂ → ℂ;  eB : F f (segment g o 0) (X (group g 1)) (middle g o + extent g o * t) = (B ↑t).re
  --> nB : ∀ (x σ : ℝ), σ ^ 2 = 1 → |σ * x| ≤ 1 → atNode (segment g o 0) (across (segment g o 0) g) (along (segment g o 0) g o) (extent g o) x σ f = (B ↑(σ * x)).re
  --> dB : ∀ (z : ℂ), ‖z‖ ≤ contour g o → DifferentiableAt ℂ B z ∧ ‖B z‖ ≤ circleBound (segment g o 0) (across (segment g o 0) g) (along (segment g o 0) g o) (extent g o * contour g o) f
  rw [eA, eB]
  --> ⊢ |(A ↑t).re - (B ↑t).re| ≤ jumpBound g o
  refine (interpolate (f := fun z => A z - B z) (x := node (segment g o 3)) (P := node_product (segment g o 3)) (i := node_count (segment g o 3))
    (by have := ns.1; omega) R1 ht (fun j hj => ⟨(ns.2.1 j hj).1, (ns.2.1 j hj).2, ?_, ?_⟩) (ns.bound l0 ht)
    fun z hz => ⟨(dA z hz).1.sub (dB z hz).1, (norm_sub_le_of_le (dA z hz).2 (dB z hz).2).trans
      (single_le_sum (fun f hf => add_nonneg (pos _ sA cA f hf) (pos _ sB cB f hf)) (mem_range.2 hf))⟩).trans ?_
  --> j : ℕ;  hj : j < 2 * node_count (segment g o 3)
  --> ⊢ node_product (segment g o 3) j = ∏ k ∈ (range (2 * node_count (segment g o 3))).erase j, |node (segment g o 3) j - node (segment g o 3) k|
  · rw [node_product, if_pos hj, ← mul_prod_erase _ _ (mem_range.2 hj), if_pos rfl, one_mul]
    --> ⊢ (∏ x ∈ …, if x = j then 1 else |node (segment g o 3) j - node (segment g o 3) x|) = ∏ k ∈ (range (2 * node_count (segment g o 3))).erase j, …
    exact prod_congr rfl fun k hk => if_neg (ne_of_mem_erase hk)
  --> j : ℕ;  hj : j < 2 * node_count (segment g o 3)
  --> ⊢ node (segment g o 3) (2 * node_count (segment g o 3) - 1 - j) = -node (segment g o 3) j
  · unfold node; /-> ⊢ (if 2 * node_count (segment g o 3) - 1 - j < node_count (segment g o 3) then -half_node (segment g o 3) … else half_node (segment g o 3) (2 * node_count (segment g o 3) - 1 - (2 * node_count (segment g o 3) - 1 - j))) = -if j < node_count (segment g o 3) then -half_node (segment g o 3) j else half_node (segment g o 3) (2 * node_count (segment g o 3) - 1 - j) -/ split_ifs <;> first | omega | rfl | (rw [neg_neg]; congr 1; omega)
  refine mul_le_mul_of_nonneg_left (add_le_add ?_ le_rfl) l0.le
  --> ⊢ ∑ j ∈ range (2 * node_count (segment g o 3)), |(A ↑(node (segment g o 3) j) - B ↑(node (segment g o 3) j)).re| ≤ ∑ j ∈ range (node_count (segment g o 3)), (single g o (half_node (segment g o 3) j) (-1) + single g o (half_node (segment g o 3) j) 1)
  have one : ∀ j < 2 * node_count (segment g o 3), ∀ x σ : ℝ, σ ^ 2 = 1 → node (segment g o 3) j = σ * x →
      |(A (node (segment g o 3) j) - B (node (segment g o 3) j)).re| ≤ single g o x σ := fun j hj x σ hs e => by
    --> j : ℕ;  hj : j < 2 * node_count (segment g o 3);  x σ : ℝ;  hs : σ ^ 2 = 1
    --> e : node (segment g o 3) j = σ * x
    --> ⊢ |(A ↑(node (segment g o 3) j) - B ↑(node (segment g o 3) j)).re| ≤ single g o x σ
    have b := (ns.2.1 j hj).1
    --> b : |node (segment g o 3) j| ≤ 1
    rw [e] at b ⊢
    --> b : |σ * x| ≤ 1  ⊢ |(A ↑(σ * x) - B ↑(σ * x)).re| ≤ single g o x σ
    refine le_trans ?_ (single_le_sum (fun f _ => by positivity) (mem_range.2 hf))
    --> ⊢ |(A ↑(σ * x) - B ↑(σ * x)).re| ≤ if f + segment g o 0 = 0 then 0 else |atNode (group g 0) (across (group g 0) g) (along (group g 0) g o) (extent g o) x σ f - atNode (segment g o 0) (across (segment g o 0) g) (along (segment g o 0) g o) (extent g o) x σ f|
    rw [if_neg nz, nA x σ hs b, nB x σ hs b]; /-> ⊢ |(A ↑(σ * x) - B ↑(σ * x)).re| ≤ |(A ↑(σ * x)).re - (B ↑(σ * x)).re| -/ rfl
  rw [two_mul, sum_range_add, sum_add_distrib]
  refine add_le_add (sum_le_sum fun j hj => ?_) ((sum_range_reflect _ _).ge.trans (sum_le_sum fun j hj => ?_)) <;> rw [mem_range] at hj
  --> j : ℕ;  hj : j < node_count (segment g o 3)
  --> ⊢ |(A ↑(node (segment g o 3) j) - B ↑(node (segment g o 3) j)).re| ≤ single g o (half_node (segment g o 3) j) (-1)
  · exact one j (by omega) _ _ (by simp) (by simp [node, hj])
  --> j : ℕ;  hj : j < node_count (segment g o 3)
  --> ⊢ |(A ↑(node (segment g o 3) (node_count (segment g o 3) + (node_count (segment g o 3) - 1 - j))) - B ↑(node (segment g o 3) (node_count (segment g o 3) + (node_count (segment g o 3) - 1 - j)))).re| ≤ …
  · exact one _ (by omega) _ _ (by simp) (by rw [node, if_neg (by omega), one_mul]; congr 1; /-> ⊢ 2 * node_count (segment g o 3) - 1 - (node_count (segment g o 3) + (node_count (segment g o 3) - 1 - j)) = j -/ omega)

def rayRow (p k m f e : ℕ) : ℝ := ∑ b ∈ range (min (m + 1) (wid p k m)), ((b + 1) ^ f : ℕ) * val (flip (code p k (m - b) (b + f) e) b)

def rayTerm (p f l m : ℕ) : ℝ := dot (logs p - l) (fun j => trace (rayRow p) f (l + j) m)
  (fun j e => Real.arctan (sgn (side p 0) * sgn (side p 1)) ^ j / j.factorial * cpow 0 1 (m % 4 + j) e) 0

lemma Sound.rayRow_eq (s : Sound p) (k m f : ℕ) : cx (rayRow p k m f) = tc (2 * (0 : ℝ)) (rowc p f k) 0 (Numerics.tall p) m := by
  unfold rayRow
  --> ⊢ (cx fun e => ∑ b ∈ range (min (m + 1) (wid p k m)), ↑((b + 1) ^ f) * val (flip (code p k (m - b) (b + f) e) b)) = …
  simp only [cx_sum, val_flip, cx_mul]
  --> ⊢ ∑ x ∈ range (min (m + 1) (wid p k m)), ↑↑((x + 1) ^ f) * (↑((-1) ^ x) * cx fun e => val (code p k (m - x) (x + f) e)) = …
  rw [← min_eq_right ((min_le_right (m + 1) _).trans ((s.le k m).trans s.b1)), sum_min]
  --> ⊢ (∑ u ∈ range (block p 0 * block p 1 * block p 8 * block p 2), if u < min (m + 1) (wid p k m) then ↑↑((u + 1) ^ f) * (↑((-1) ^ u) * cx fun e => val (code p k (m - u) (u + f) e)) else 0) = …
  refine sum_congr rfl fun b _ => ?_
  --> b : ℕ;  x✝ : b ∈ range (Numerics.tall p)
  --> ⊢ (if b < min (m + 1) (wid p k m) then ↑↑((b + 1) ^ f) * (↑((-1) ^ b) * cx fun e => val (code p k (m - b) (b + f) e)) else 0) = conv (2 * ↑0) b (fun a => rowc p f k a (0 + b)) m
  rw [conv, ← Nat.add_min_add_right, sum_min, sum_range_succ, sum_eq_zero fun j hj => by simp [bin, Nat.sub_ne_zero_of_lt (mem_range.1 hj)]]
  --> ⊢ … = 0 + if b < m + 1 then bin (2 * ↑0) b b * rowc p f k (m - b) (0 + b) else 0
  by_cases h : b < m + 1
  --> h : b < m + 1
  · by_cases w : b < wid p k m
    --> w : b < wid p k m
    · rw [if_pos (lt_min h w), if_pos h]; simp [bin, rowc, co]; /-> ⊢ (↑b + 1) ^ f * ((-1) ^ b * …) = (-1) ^ b * ((↑b + 1) ^ f * cx fun e => val (code p k (m - b) (b + f) e)) -/ ring
    --> w : ¬b < wid p k m
    · simp [w, rowc, co_zero s.t (p := p) (k := k) (a := m - b) (b := b + f) (by have := s.anti k m k (m - b + (b + f)); /-> this : k ≤ k → m ≤ m - b + (b + f) → wid p k (m - b + (b + f)) ≤ wid p k m  ⊢ ¬(6 * k ≤ m - b ∧ b + f < wid p k (m - b + (b + f))) -/ omega)]
  --> h : ¬b < m + 1
  · rw [if_neg (by omega), if_neg h, add_zero]

lemma Sound.rayTerm_eq (s : Sound p) {f : ℕ} (hf : f < 2) (l m : ℕ) : rayTerm p f l m =
    (∑ j ∈ range (logs p - l), trc p 0 f (l + j) m * I ^ m * lg (Real.arctan (sgn (side p 0) * sgn (side p 1)) * I) j).re := by
  have d : ∀ n u z, dot n u z 0 = (∑ j ∈ range n, cx (u j) * cx (z j)).re := fun n u z => by rw [Complex.re_sum]; /-> n : ℕ;  u z : ℕ → ℕ → ℝ  ⊢ dot n u z 0 = ∑ i ∈ range n, (cx (u i) * cx (z i)).re -/ rfl
  refine (d ..).trans (congrArg _ (sum_congr rfl fun j _ => ?_))
  --> j : ℕ;  x✝ : j ∈ range (logs p - l)
  --> ⊢ (cx (trace (rayRow p) f (l + j) m) * cx fun e => Real.arctan (sgn (side p 0) * sgn (side p 1)) ^ j / ↑j.factorial * cpow 0 1 (m % 4 + j) e) = …
  simp only [s.trace_eq s.rayRow_eq hf, cx_mul, cx_cpow, lg]
  --> ⊢ trc p 0 f (l + j) m * (↑(… / ↑j.factorial) * { re := 0, im := 1 } ^ (m % 4 + j)) = trc p 0 f (l + j) m * I ^ m * (… ^ j / ↑j.factorial)
  rw [show (⟨0, 1⟩ : ℂ) = I from rfl, pow_add, ← Complex.I_pow_eq_pow_mod]
  --> ⊢ trc p 0 f (l + j) m * (… * (I ^ m * I ^ j)) = …
  generalize Real.arctan _ = a
  --> a : ℝ
  --> ⊢ trc p 0 f (l + j) m * (↑(a ^ j / ↑j.factorial) * (I ^ m * I ^ j)) = trc p 0 f (l + j) m * I ^ m * ((↑a * I) ^ j / ↑j.factorial)
  push_cast; /-> ⊢ trc p 0 f (l + j) m * (↑a ^ j / ↑j.factorial * (I ^ m * I ^ j)) = … -/ ring

lemma lg_add (x y : ℂ) (k : ℕ) : lg (x + y) k = ∑ l ∈ range (k + 1), lg x l * lg y (k - l) := by
  rw [lg, add_pow, sum_div]
  --> ⊢ ∑ i ∈ range (k + 1), x ^ i * y ^ (k - i) * ↑(k.choose i) / ↑k.factorial = …
  refine sum_congr rfl fun l hl => ?_
  --> l : ℕ;  hl : l ∈ range (k + 1)
  --> ⊢ x ^ l * y ^ (k - l) * ↑(k.choose l) / ↑k.factorial = lg x l * lg y (k - l)
  have : (k.factorial : ℂ) ≠ 0 := Nat.cast_ne_zero.2 k.factorial_ne_zero
  rw [Nat.cast_choose ℂ (mem_range_succ_iff.1 hl), lg, lg]; /-> ⊢ x ^ l * y ^ (k - l) * (↑k.factorial / (↑l.factorial * ↑(k - l).factorial)) / ↑k.factorial = x ^ l / ↑l.factorial * (y ^ (k - l) / ↑(k - l).factorial) -/ field_simp

lemma Sound.trc_zero (s : Sound p) {f : ℕ} (hf : f < 2) {k : ℕ} (hk : k ≠ 0) : trc p 0 f k 0 = 0 := by
  have z : ∀ k a b, k ≠ 0 → a < 6 → co p k a b = 0 := fun k a b _ _ => co_zero s.t (by omega)
  interval_cases f <;> simp [trc, tc, conv, dco, Dv, Db, z, hk]

lemma Sound.ray_eq (s : Sound p) {f K N : ℕ} (hf : f < 2) (hK : logs p ≤ K) (hN : degrees p ≤ N) {x y Y : ℝ}
    (h : logs p = 0 ∨ x = X (centre p 0) ∧ Y = y - X (centre p 1) ∧ (logs p ≤ 1 ∨ 0 ≤ sgn (side p 1) * Y)) :
    F f p x y = ∑ l ∈ range K, ∑ m ∈ range N, Y ^ m * ((Real.log (2 * Y ^ 2) / 2) ^ l / l.factorial) * rayTerm p f l m := by
  rw [← sum_subset (range_subset_range.2 hK) fun l _ n => by simp [rayTerm, dot, Nat.sub_eq_zero_of_le (not_lt.1 (mt mem_range.2 n))], s.F_eq]
  --> ⊢ (ext p (x - X (centre p 0)) f (wz p x y)).re = ∑ x ∈ range (logs p), ∑ m ∈ range N, Y ^ m * ((Real.log (2 * Y ^ 2) / 2) ^ x / ↑x.factorial) * rayTerm p f x m
  obtain h | ⟨rfl, hY, h⟩ := h
  --> h : logs p = 0
  · simp [ext, h]
  --> hY : Y = y - X (centre p 1);  h : logs p ≤ 1 ∨ 0 ≤ sgn (side p 1) * Y
  --> ⊢ (ext p (X (centre p 0) - X (centre p 0)) f (wz p (X (centre p 0)) y)).re = …
  simp only [s.rayTerm_eq hf, ← Complex.re_ofReal_mul, ← Complex.re_sum, ext, s.longer _ _ _ _ hN, sum_mul, sub_self]
  --> ⊢ (∑ x ∈ range (logs p), ∑ i ∈ range N, trc p 0 f x i * wz p (X (centre p 0)) y ^ i * lg (Complex.log (gam p * wz p (X (centre p 0)) y)) x).re = (∑ i ∈ range (logs p), ∑ i_1 ∈ range N, ↑(Y ^ i_1 * ((Real.log (2 * Y ^ 2) / 2) ^ i / ↑i.factorial)) * ∑ j ∈ range (logs p - i), trc p 0 f (i + j) i_1 * I ^ i_1 * lg (↑(Real.arctan (sgn (side p 0) * sgn (side p 1))) * I) j).re
  rw [sum_comm, sum_comm (s := range (logs p)), show wz p (X (centre p 0)) y = Y * I by apply Complex.ext <;> simp [wz, hY]]
  --> ⊢ (∑ y ∈ range N, ∑ x ∈ range (logs p), trc p 0 f x y * (↑Y * I) ^ y * lg (Complex.log (gam p * (↑Y * I))) x).re = (∑ y ∈ range N, ∑ x ∈ range (logs p), ↑(Y ^ y * ((Real.log (2 * Y ^ 2) / 2) ^ x / ↑x.factorial)) * ∑ j ∈ range (logs p - x), trc p 0 f (x + j) y * I ^ y * …).re
  refine congrArg _ (sum_congr rfl fun m _ => ?_)
  --> m : ℕ;  x✝ : m ∈ range N
  --> ⊢ ∑ x ∈ range (logs p), trc p 0 f x m * (↑Y * I) ^ m * … = ∑ x ∈ range (logs p), ↑(Y ^ m * …) * ∑ j ∈ range (logs p - x), trc p 0 f (x + j) m * I ^ m * …
  simp only [mul_sum]
  --> ⊢ … = ∑ x ∈ range (logs p), ∑ i ∈ range (logs p - x), … * (trc p 0 f (x + i) m * I ^ m * lg … i)
  rw [← sum_range_diag_flip]
  --> ⊢ … = ∑ m_1 ∈ range (logs p), ∑ k ∈ range (m_1 + 1), ↑(Y ^ m * ((Real.log (2 * Y ^ 2) / 2) ^ k / ↑k.factorial)) * (trc p 0 f (k + (m_1 - k)) m * I ^ m * lg … (m_1 - k))
  refine sum_congr rfl fun k hk => ?_
  --> k : ℕ;  hk : k ∈ range (logs p)
  --> ⊢ trc p 0 f k m * (↑Y * I) ^ m * lg (Complex.log (gam p * (↑Y * I))) k = ∑ k_1 ∈ range (k + 1), ↑(Y ^ m * ((Real.log (2 * Y ^ 2) / 2) ^ k_1 / ↑k_1.factorial)) * (trc p 0 f (k_1 + (k - k_1)) m * I ^ m * lg … (k - k_1))
  trans trc p 0 f k m * (Y * I) ^ m * lg ((Real.log (2 * Y ^ 2) / 2 : ℝ) + Real.arctan (sgn (side p 0) * sgn (side p 1)) * I) k
  --> ⊢ … = trc p 0 f k m * (↑Y * I) ^ m * lg (↑(Real.log (2 * Y ^ 2) / 2) + … * I) k
  · by_cases k0 : k = 0
    --> k0 : k = 0
    · simp [k0, lg]
    --> k0 : ¬k = 0
    by_cases Y0 : Y = 0
    --> Y0 : Y = 0
    · cases m <;> simp [Y0, s.trc_zero hf k0]
    --> Y0 : ¬Y = 0
    have h := h.resolve_left (by simp at hk; /-> hk : k < logs p  ⊢ ¬logs p ≤ 1 -/ omega)
    --> h : 0 ≤ sgn (side p 1) * Y
    have e : gam p * (Y * I) = ⟨sgn (side p 1) * Y, sgn (side p 0) * Y⟩ := by apply Complex.ext <;> simp [gam]
    rw [e, log_eq (h.lt_of_ne' (by simp [Y0, sgn_eq])), Complex.mk_eq_add_mul_I]
    dsimp only
    --> ⊢ trc p 0 f k m * (↑Y * I) ^ m * lg (↑(Real.log (sgn (side p 1) * Y * (sgn (side p 1) * Y) + sgn (side p 0) * Y * (sgn (side p 0) * Y)) / 2) + ↑(Real.arctan (sgn (side p 0) * Y / (sgn (side p 1) * Y))) * I) k = …
    congr 5 <;> rcases sgn_cases (side p 0) with a | a <;> rcases sgn_cases (side p 1) with b | b <;> rw [a, b] <;> congr 1 <;> field_simp <;> ring
  --> ⊢ trc p 0 f k m * (↑Y * I) ^ m * lg (↑(Real.log (2 * Y ^ 2) / 2) + … * I) k = ∑ k_1 ∈ range (k + 1), ↑(Y ^ m * ((Real.log (2 * Y ^ 2) / 2) ^ k_1 / ↑k_1.factorial)) * (trc p 0 f (k_1 + (k - k_1)) m * I ^ m * lg (↑(Real.arctan (sgn (side p 0) * sgn (side p 1))) * I) (k - k_1))
  · rw [lg_add, mul_sum]
    --> ⊢ ∑ i ∈ range (k + 1), trc p 0 f k m * (↑Y * I) ^ m * (lg (↑(Real.log (2 * Y ^ 2) / 2)) i * lg … (k - i)) = ∑ k_1 ∈ range (k + 1), ↑(Y ^ m * ((Real.log (2 * Y ^ 2) / 2) ^ k_1 / ↑k_1.factorial)) * (trc p 0 f (k_1 + (k - k_1)) m * I ^ m * lg (↑(Real.arctan (sgn (side p 0) * sgn (side p 1))) * I) (k - k_1))
    refine sum_congr rfl fun l hl => ?_
    --> l : ℕ;  hl : l ∈ range (k + 1)
    --> ⊢ trc p 0 f k m * (↑Y * I) ^ m * (lg (↑(Real.log (2 * Y ^ 2) / 2)) l * lg … (k - l)) = ↑(Y ^ m * ((Real.log (2 * Y ^ 2) / 2) ^ l / ↑l.factorial)) * (trc p 0 f (l + (k - l)) m * I ^ m * lg … (k - l))
    rw [Nat.add_sub_cancel' (mem_range_succ_iff.1 hl), lg]
    --> ⊢ trc p 0 f k m * (↑Y * I) ^ m * (↑(Real.log (2 * Y ^ 2) / 2) ^ l / ↑l.factorial * …) = … * (trc p 0 f k m * I ^ m * …)
    generalize Real.log (2 * Y ^ 2) / 2 = a; generalize Real.arctan _ = b
    --> a b : ℝ
    --> ⊢ trc p 0 f k m * (↑Y * I) ^ m * (↑a ^ l / ↑l.factorial * lg (↑b * I) (k - l)) = ↑(Y ^ m * (a ^ l / ↑l.factorial)) * (trc p 0 f k m * I ^ m * lg (↑b * I) (k - l))
    push_cast; /-> ⊢ … = ↑Y ^ m * (↑a ^ l / ↑l.factorial) * … -/ ring

lemma beside_spec (g : Grid cells X) {ax i j : ℕ} (h : beside p ax i j = 1) {x : ℝ} (hx : x ∈ Set.Icc (X i) (X j)) :
    logs p ≤ 1 ∨ 0 ≤ sgn (side p ax) * (x - X (centre p ax)) := by
  refine (flag h).imp_right fun ⟨a, b, c, d⟩ => ?_
  --> x✝ : centre p ax ≤ cells ∧ i ≤ cells ∧ j ≤ cells ∧ if side p ax % 2 = 0 then centre p ax ≤ i else j ≤ centre p ax
  --> a : centre p ax ≤ cells;  b : i ≤ cells;  c : j ≤ cells
  --> d : if side p ax % 2 = 0 then centre p ax ≤ i else j ≤ centre p ax
  --> ⊢ 0 ≤ sgn (side p ax) * (x - X (centre p ax))
  unfold sgn
  --> ⊢ 0 ≤ (if side p ax % 2 = 0 then 1 else -1) * (x - X (centre p ax))
  split_ifs at d ⊢
  --> h✝ : side p ax % 2 = 0;  d : centre p ax ≤ i  ⊢ 0 ≤ 1 * (x - X (centre p ax))
  · linarith [g.mono d b, hx.1]
  --> h✝ : ¬side p ax % 2 = 0;  d : j ≤ centre p ax  ⊢ 0 ≤ -1 * (x - X (centre p ax))
  · linarith [g.mono d a, hx.2]

lemma spread_spec {i j : ℕ} (c : ℕ) {x : ℝ} (hx : x ∈ Set.Icc (X i) (X j)) : |x - X c| ≤ spread c i j :=
  abs_sub_le_iff.2 ⟨le_max_of_le_right (by linarith [hx.2]), le_max_of_le_left (by linarith [hx.1])⟩

theorem passed_ray {g o : ℕ} (gr : Grid cells X) (sA : Sound (group g 0)) (sB : Sound (segment g o 0))
    (r0 : 0 < spread (segment g o 3) (segment g o 1) (segment g o 2)) (r1 : spread (segment g o 3) (segment g o 1) (segment g o 2) ≤ 1 / 2)
    (tA : through (group g 0) g o = 1) (tB : through (segment g o 0) g o = 1) (h : ray g o ≤ eps) : Passed g o := by
  intro f hf nz y hy
  --> f : ℕ;  hf : f < 2;  nz : f + segment g o 0 ≠ 0;  y : ℝ
  --> hy : y ∈ Set.Icc (X (segment g o 1)) (X (segment g o 2))
  --> ⊢ |F f (group g 0) (X (group g 1)) y - F f (segment g o 0) (X (group g 1)) y| ≤ eps
  have hY := spread_spec (segment g o 3) hy
  --> hY : |y - X (segment g o 3)| ≤ spread (segment g o 3) (segment g o 1) (segment g o 2)
  change ∑ f ∈ range 2, (if f + segment g o 0 = 0 then 0 else ∑ l ∈ range (max (logs (group g 0)) (logs (segment g o 0))),
    wt (spread (segment g o 3) (segment g o 1) (segment g o 2)) l * ∑ m ∈ range (max (degrees (group g 0)) (degrees (segment g o 0))),
      spread (segment g o 3) (segment g o 1) (segment g o 2) ^ m * |rayTerm (group g 0) f l m - rayTerm (segment g o 0) f l m|) ≤ eps at h
  generalize spread (segment g o 3) (segment g o 1) (segment g o 2) = r at *
  --> r : ℝ;  r0 : 0 < r;  r1 : r ≤ 1 / 2;  hY : |y - X (segment g o 3)| ≤ r
  --> h : (∑ f ∈ range 2, if f + segment g o 0 = 0 then 0 else ∑ l ∈ …, wt r l * ∑ m ∈ …, r ^ m * …) ≤ eps
  have th : ∀ p, through p g o = 1 → logs p = 0 ∨ X (group g 1) = X (centre p 0) ∧ y - X (segment g o 3) = y - X (centre p 1) ∧
      (logs p ≤ 1 ∨ 0 ≤ sgn (side p 1) * (y - X (segment g o 3))) := fun p t =>
    (flag t).imp_right fun ⟨a, b, c⟩ => ⟨by rw [a], by rw [b], b ▸ beside_spec gr c hy⟩
  refine le_trans ?_ ((single_le_sum (fun f _ => ?_) (mem_range.2 hf)).trans h)
  swap
  --> hf : f✝ < 2;  nz : f✝ + segment g o 0 ≠ 0;  x✝ : f ∈ range 2
  --> ⊢ 0 ≤ if f + segment g o 0 = 0 then 0 else ∑ l ∈ range (max (logs (group g 0)) (logs (segment g o 0))), wt r l * ∑ m ∈ range (max (degrees (group g 0)) (degrees (segment g o 0))), r ^ m * |rayTerm (group g 0) f l m - rayTerm (segment g o 0) f l m|
  · split_ifs
    --> h✝ : f + segment g o 0 = 0  ⊢ 0 ≤ 0
    exacts [le_rfl, sum_nonneg fun l _ => mul_nonneg (zero_le_one.trans (wt_mono r0 r1 l).1) (by positivity)]
  --> ⊢ … ≤ if f + segment g o 0 = 0 then 0 else ∑ l ∈ range (max (logs (group g 0)) (logs (segment g o 0))), wt r l * ∑ m ∈ range (max (degrees (group g 0)) (degrees (segment g o 0))), r ^ m * |rayTerm (group g 0) f l m - rayTerm (segment g o 0) f l m|
  rw [if_neg nz, sA.ray_eq hf (le_max_left _ (logs (segment g o 0))) (le_max_left _ (degrees (segment g o 0))) (th _ tA),
    sB.ray_eq hf (le_max_right (logs (group g 0)) _) (le_max_right (degrees (group g 0)) _) (th _ tB)]
  generalize y - X (segment g o 3) = Y at hY
  --> Y : ℝ;  hY : |Y| ≤ r  ⊢ (long)
  simp only [← sum_sub_distrib, mul_sum, ← mul_sub]
  --> ⊢ |∑ x ∈ …, ∑ x_1 ∈ …, Y ^ x_1 * ((Real.log (2 * Y ^ 2) / 2) ^ x / ↑x.factorial) * (rayTerm (group g 0) f x x_1 - rayTerm (segment g o 0) f x x_1)| ≤ ∑ x ∈ range (max (logs (group g 0)) (logs (segment g o 0))), ∑ i ∈ range (max (degrees (group g 0)) (degrees (segment g o 0))), wt r x * (r ^ i * |rayTerm (group g 0) f x i - rayTerm (segment g o 0) f x i|)
  refine (abs_sum_le_sum_abs _ _).trans (sum_le_sum fun l _ => (abs_sum_le_sum_abs _ _).trans (sum_le_sum fun m _ => ?_))
  --> l : ℕ;  x✝¹ : l ∈ range (max (logs (group g 0)) (logs (segment g o 0)));  m : ℕ
  --> x✝ : m ∈ range (max (degrees (group g 0)) (degrees (segment g o 0)))
  --> ⊢ |Y ^ m * ((Real.log (2 * Y ^ 2) / 2) ^ l / ↑l.factorial) * (rayTerm (group g 0) f l m - rayTerm (segment g o 0) f l m)| ≤ wt r l * (r ^ m * |rayTerm (group g 0) f l m - rayTerm (segment g o 0) f l m|)
  by_cases c : l = 0 ∨ 1 ≤ m
  --> c : l = 0 ∨ 1 ≤ m
  · have small : ‖((Real.log (2 * Y ^ 2) / 2 : ℝ) : ℂ)‖ ≤ 4 - Real.log |Y| := by
      by_cases Y0 : Y = 0
      --> Y0 : Y = 0
      · simp [Y0]
      --> Y0 : ¬Y = 0
      have a := Real.log_nonpos (abs_nonneg Y) (by linarith)
      --> a : Real.log |Y| ≤ 0
      rw [Real.log_abs] at a ⊢
      --> a : Real.log Y ≤ 0  ⊢ ‖↑(Real.log (2 * Y ^ 2) / 2)‖ ≤ 4 - Real.log Y
      rw [Complex.norm_real, Real.log_mul two_ne_zero (by positivity), Real.log_pow, Real.norm_eq_abs, abs_le]
      --> ⊢ -(4 - Real.log Y) ≤ (Real.log 2 + ↑2 * Real.log Y) / 2 ∧ (Real.log 2 + ↑2 * Real.log Y) / 2 ≤ 4 - Real.log Y
      push_cast; /-> ⊢ -(4 - Real.log Y) ≤ (Real.log 2 + 2 * Real.log Y) / 2 ∧ (Real.log 2 + 2 * Real.log Y) / 2 ≤ 4 - Real.log Y -/ constructor <;> linarith [Real.log_two_lt_d9, Real.log_two_gt_d9]
    have b := wt_bound small (abs_nonneg Y) hY r0 r1 c
    --> b : |Y| ^ m * ‖lg (↑(Real.log (2 * Y ^ 2) / 2)) l‖ ≤ r ^ m * wt r l
    generalize Real.log (2 * Y ^ 2) / 2 = L at b
    --> L : ℝ;  b : |Y| ^ m * ‖lg (↑L) l‖ ≤ r ^ m * wt r l  ⊢ |Y ^ m * (L ^ l / ↑l.factorial) * …| ≤ …
    rw [abs_mul, ← mul_assoc, mul_comm (wt r l)]
    --> ⊢ |Y ^ m * (L ^ l / ↑l.factorial)| * … ≤ r ^ m * wt r l * |rayTerm (group g 0) f l m - rayTerm (segment g o 0) f l m|
    exact mul_le_mul_of_nonneg_right (by simpa [lg, abs_div] using b) (abs_nonneg _)
  --> c : ¬(l = 0 ∨ 1 ≤ m)
  · obtain rfl : m = 0 := by omega
    --> ⊢ |Y ^ 0 * … * (rayTerm (group g 0) f l 0 - rayTerm (segment g o 0) f l 0)| ≤ wt r l * (r ^ 0 * |rayTerm (group g 0) f l 0 - rayTerm (segment g o 0) f l 0|)
    have z : ∀ p, Sound p → rayTerm p f l 0 = 0 := fun p s => by
      --> p : ℕ;  s : Sound p  ⊢ rayTerm p f l 0 = 0
      simp [s.rayTerm_eq hf, fun j => s.trc_zero hf (k := l + j) (by omega)]
    simp [z _ sA, z _ sB]

end Numerics
end

/-! ## From the facts to the bounds -/
noncomputable section
namespace Numerics
open Finset ComplexConjugate RDM
open Complex (I)

variable {p i j : ℕ} {x y : ℝ}

lemma grid (h : Facts) : Grid cells X := by
  obtain ⟨-, -, -, -, -, -, -, ⟨-, a, b, -, -, c⟩, -⟩ := h
  --> a : X 0 = 0;  b : X cells = 1;  c : ∀ i < cells, X i < X (i + 1)
  exact ⟨a, b, c⟩

lemma sound (h : Facts) (hp : p < pieces) : Sound p := by
  obtain ⟨a, b, c, d, e, f, g, w⟩ := h.2.1 p hp
  --> a : 0 < rad p;  b : rad p ≤ 0.5;  c : wid p 0 0 ≤ width p
  --> d : width p ≤ block p 0 * block p 1 * block p 8 * block p 2
  --> e : degrees p ≤ 2 * block p 3 * block p 4;  f : block p 4 ≤ block p 5 * block p 6
  --> g : block p 6 ≤ block p 5 * block p 7
  --> w : ∀ k < logs p, ∀ n < degrees p, wid p k (n + 1) ≤ wid p k n ∧ wid p (k + 1) n ≤ wid p k n
  have step : ∀ k n, wid p k (n + 1) ≤ wid p k n ∧ wid p (k + 1) n ≤ wid p k n := fun k n => by
    --> k n : ℕ  ⊢ wid p k (n + 1) ≤ wid p k n ∧ wid p (k + 1) n ≤ wid p k n
    by_cases c : k < logs p ∧ n < degrees p
    --> c : k < logs p ∧ n < degrees p
    · exact w k c.1 n c.2
    --> c : ¬(k < logs p ∧ n < degrees p)
    · simp [@wid_zero p k (n + 1) (by omega), @wid_zero p (k + 1) n (by omega)]
  exact ⟨h.1, a, b.trans (by norm_num), fun k n k' n' u v => (antitone_nat_of_succ_le (fun n => (step k' n).1) v).trans
    (antitone_nat_of_succ_le (f := fun k => wid p k n) (fun k => (step k n).2) u), c, d, e, f, g⟩

lemma mates (h : Facts) (hp : p < pieces) : mate p < pieces ∧ mate (mate p) = p ∧ Mates p (mate p) := by
  obtain ⟨a, b, l, d, w, r, -, c0, s0, e⟩ := h.2.2.1 p hp
  --> a : mate p < pieces;  b : mate (mate p) = p;  l : logs (mate p) = logs p
  --> d : degrees (mate p) = degrees p;  w : width (mate p) = width p
  --> r : piece_series (mate p) = piece_series p;  c0 : centre (mate p) 0 = centre p 1
  --> s0 : side (mate p) 0 = side p 1
  --> e : ∀ k < logs p, ∀ a < degrees p, ∀ b < width p, ∀ e < 2, same (code (mate p) k a b e) (rot p k a b (a + 3 * b + e)) = 1
  obtain ⟨-, -, -, -, -, -, -, c1, s1, -⟩ := h.2.2.1 _ a
  --> c1 : centre (mate (mate p)) 0 = centre (mate p) 1;  s1 : side (mate (mate p)) 0 = side (mate p) 1
  rw [b] at c1 s1
  --> c1 : centre p 0 = centre (mate p) 1;  s1 : side p 0 = side (mate p) 1
  refine ⟨a, b, l, d, w, congrArg series_radius r, congrArg series_order r, c0, c1.symm, s0, s1.symm, ?_⟩
  --> ⊢ co (mate p) = tr (co p)
  ext k u v
  --> k u v : ℕ  ⊢ co (mate p) k u v = tr (co p) k u v
  by_cases n : k < logs p ∧ u + v < degrees p ∧ v < width p
  --> n : k < logs p ∧ u + v < degrees p ∧ v < width p
  · have key : ∀ t < 2, val (code (mate p) k u v t) = (co p k u v * I ^ (u + 3 * v + t)).re := fun t ht => by
      --> t : ℕ;  ht : t < 2  ⊢ val (code (mate p) k u v t) = (co p k u v * I ^ (u + 3 * v + t)).re
      rw [← val_rot]
      --> ⊢ val (code (mate p) k u v t) = val (rot p k u v (u + 3 * v + t))
      obtain c | ⟨c, c'⟩ := flag (e k n.1 u (by omega) v n.2.2 t ht)
      --> c : code (mate p) k u v t = rot p k u v (u + 3 * v + t)
      · rw [c]
      --> c : code (mate p) k u v t < 2;  c' : rot p k u v (u + 3 * v + t) < 2
      · simp [val, Nat.div_eq_of_lt c, Nat.div_eq_of_lt c', h.1]
    refine Complex.ext (key 0 (by omega)) ((key 1 (by omega)).trans ?_)
    --> ⊢ (co p k u v * I ^ (u + 3 * v + 1)).re = (tr (co p) k u v).im
    rw [tr, pow_succ, ← mul_assoc, Complex.mul_I_re]; /-> ⊢ -(co p k u v * I ^ (u + 3 * v)).im = ((starRingEnd ℂ) (co p k u v * I ^ (u + 3 * v))).im -/ rfl
  --> n : ¬(k < logs p ∧ u + v < degrees p ∧ v < width p)
  · rw [tr, show co p k u v = 0 from (sound h hp).tot 0 k u v n, zero_mul, map_zero]
    --> ⊢ co (mate p) k u v = 0
    exact (sound h a).tot 0 k u v (by omega)

lemma fits_dom (h : Facts) (f : fits p i j = 1) (hx : x ∈ cell X i) (hy : y ∈ cell X j) : Dom p x y := by
  obtain ⟨-, hp, a, b, c, -⟩ := flag f
  --> hp : p < pieces;  a : beside p 0 i (i + 1) = 1;  b : beside p 1 j (j + 1) = 1
  --> c : spread (centre p 0) i (i + 1) ^ 2 + spread (centre p 1) j (j + 1) ^ 2 ≤ rad p ^ 2
  refine ⟨?_, beside_spec (grid h) a hx, beside_spec (grid h) b hy⟩
  --> ⊢ ‖wz p x y‖ ≤ rad p
  rw [Complex.norm_eq_sqrt_sq_add_sq]
  --> ⊢ √((wz p x y).re ^ 2 + (wz p x y).im ^ 2) ≤ rad p
  refine Real.sqrt_le_iff.2 ⟨(sound h hp).r0.le, le_trans ?_ c⟩
  --> ⊢ (wz p x y).re ^ 2 + (wz p x y).im ^ 2 ≤ spread (centre p 0) i (i + 1) ^ 2 + spread (centre p 1) j (j + 1) ^ 2
  rw [← sq_abs, ← sq_abs (wz p x y).im]
  --> ⊢ |(wz p x y).re| ^ 2 + |(wz p x y).im| ^ 2 ≤ …
  gcongr
  --> ⊢ |(wz p x y).re| ≤ spread (centre p 0) i (i + 1)
  exacts [spread_spec _ hx, spread_spec _ hy]

/-- numerics.py is about the same atoms as Problem.lean. -/
structure Same : Prop where
  depth : _root_.depth = depth
  radius : _root_.radius = radius
  pos : 0 < Numerics.radius

lemma profile_eq (h : Facts) (s : Same) (hi : i < cells) (hx : x ∈ cell X i) :
    profile (x - (1 / 2 - reach)) = if well_start ≤ i ∧ i < well_end then well x / radius ^ 4 else 0 := by
  have g := grid h
  --> g : Grid cells X
  obtain ⟨-, -, -, -, -, -, -, ⟨-, -, -, a, b, -⟩, -⟩ := h
  --> a : well_start < well_end;  b : well_end ≤ cells
  have e0 : X well_start = s0 := if_pos rfl
  have e1 : X well_end = s1 := by rw [X, if_neg a.ne', if_pos rfl]
  have d0 : s0 = 1 / 2 - reach - radius := by rw [s0]; /-> ⊢ 0.5 - reach - radius = 1 / 2 - reach - radius -/ norm_num
  have d1 : s1 = 1 / 2 - reach + radius := by rw [s1, d0]; /-> ⊢ 1 / 2 - reach - radius + 2 * radius = 1 / 2 - reach + radius -/ ring
  have r := s.pos
  --> r : 0 < radius
  split_ifs with c
  --> c : well_start ≤ i ∧ i < well_end  ⊢ profile (x - (1 / 2 - reach)) = well x / radius ^ 4
  · have u := (g.mono c.1 hi.le).trans hx.1
    --> u : X well_start ≤ x
    have v := hx.2.trans (g.mono c.2 b)
    --> v : x ≤ X well_end
    rw [profile, s.radius, max_eq_right, well, d0, d1]
    --> ⊢ (1 - ((x - (1 / 2 - reach)) / radius) ^ 2) ^ 2 = ((x - (1 / 2 - reach - radius)) * (x - (1 / 2 - reach + radius))) ^ 2 / radius ^ 4
    · field_simp; /-> ⊢ (2 ^ 2 * radius ^ 2 - (x * 2 - (1 - 2 * reach)) ^ 2) ^ 2 = (x * 2 - (1 - 2 * reach - 2 * radius)) ^ 2 * (x * 2 - (1 - 2 * reach + 2 * radius)) ^ 2 -/ ring
    --> ⊢ 0 ≤ 1 - ((x - (1 / 2 - reach)) / radius) ^ 2
    · rw [sub_nonneg, div_pow, div_le_one (by positivity)]
      --> ⊢ (x - (1 / 2 - reach)) ^ 2 ≤ radius ^ 2
      exact sq_le_sq' (by linarith) (by linarith)
  --> c : ¬(well_start ≤ i ∧ i < well_end)  ⊢ profile (x - (1 / 2 - reach)) = 0
  · refine profile_zero (s.radius ▸ r) (le_abs.2 ?_)
    --> ⊢ _root_.radius ≤ x - (1 / 2 - reach) ∨ _root_.radius ≤ -(x - (1 / 2 - reach))
    rw [s.radius]
    --> ⊢ radius ≤ x - (1 / 2 - reach) ∨ radius ≤ -(x - (1 / 2 - reach))
    by_cases l : well_start ≤ i
    --> l : well_start ≤ i
    · left; /-> ⊢ radius ≤ x - (1 / 2 - reach) -/ linarith [g.mono (show well_end ≤ i by omega) hi.le, hx.1]
    --> l : ¬well_start ≤ i
    · right; /-> ⊢ radius ≤ -(x - (1 / 2 - reach)) -/ linarith [g.mono (show i + 1 ≤ well_start by omega) (by omega), hx.2]

lemma fits_solves (h : Facts) (s : Same) (f : fits p i j = 1) (le : p ≤ mate p) (hi : i < cells) (hj : j < cells) (hx : x ∈ cell X i)
    (hy : y ∈ cell X j) : |F 2 p x y + F 2 (mate p) y x - corner reach lam x y * F 0 p x y| ≤ eps := by
  obtain ⟨-, hp, -, -, -, w⟩ := flag f
  --> hp : p < pieces
  --> w : in_well p = if well_start ≤ i ∧ i < well_end ∧ well_start ≤ j ∧ j < well_end then 1 else 0
  refine le_trans (le_of_eq ?_) (((sound h hp).solves (fits_dom h f hx hy) (mates h hp).2.2 le).trans ((h.2.2.2.2.1 p hp).resolve_left le.not_gt))
  --> ⊢ … = |F 2 p x y + F 2 (mate p) y x - ((-if in_well p = 0 then 0 else amp) * (well x * well y) - lam) * F 0 p x y|
  rw [corner, profile_eq h s hi hx, profile_eq h s hj hy, w, s.depth, amp]
  --> ⊢ |F 2 p x y + F 2 (mate p) y x - (-2 * depth * ((if well_start ≤ i ∧ i < well_end then well x / radius ^ 4 else 0) * if well_start ≤ j ∧ j < well_end then well y / radius ^ 4 else 0) - lam) * F 0 p x y| = |F 2 p x y + F 2 (mate p) y x - ((-if (if well_start ≤ i ∧ i < well_end ∧ well_start ≤ j ∧ j < well_end then 1 else 0) = 0 then 0 else 2 * depth / radius ^ 8) * (well x * well y) - lam) * F 0 p x y|
  congr 4
  --> ⊢ -2 * depth * ((if well_start ≤ i ∧ i < well_end then well x / radius ^ 4 else 0) * if well_start ≤ j ∧ j < well_end then well y / radius ^ 4 else 0) = (-if (if well_start ≤ i ∧ i < well_end ∧ well_start ≤ j ∧ j < well_end then 1 else 0) = 0 then 0 else 2 * depth / radius ^ 8) * (well x * well y)
  split_ifs <;> first | omega | contradiction | ring

lemma passed (h : Facts) {g o : ℕ} (hg : g < groups) (ho : o < group g 2) : Passed g o := by
  have ⟨_, _, _, _, _, nodes, tests, _, _, _, _, ⟨_, _, l0, _⟩, _⟩ := h
  --> left✝¹⁰ : T 0 = 0
  --> left✝⁹ : ∀ p < pieces, 0 < rad p ∧ rad p ≤ 0.5 ∧ wid p 0 0 ≤ width p ∧ width p ≤ block p 0 * block p 1 * block p 8 * block p 2 ∧ degrees p ≤ 2 * block p 3 * block p 4 ∧ block p 4 ≤ block p 5 * block p 6 ∧ block p 6 ≤ block p 5 * block p 7 ∧ ∀ k < logs p, ∀ n < degrees p, wid p k (n + 1) ≤ wid p k n ∧ wid p (k + 1) n ≤ wid p k n
  --> left✝⁸ : ∀ p < pieces, mate p < pieces ∧ mate (mate p) = p ∧ logs (mate p) = logs p ∧ degrees (mate p) = degrees p ∧ width (mate p) = width p ∧ piece_series (mate p) = piece_series p ∧ in_well (mate p) = in_well p ∧ centre (mate p) 0 = centre p 1 ∧ side (mate p) 0 = side p 1 ∧ ∀ k < logs p, ∀ a < degrees p, ∀ b < width p, ∀ e < 2, same (code (mate p) k a b e) (rot p k a b (a + 3 * b + e)) = 1
  --> left✝⁷ : ∀ p < pieces, norm p 1 ≤ high * rad p
  --> left✝⁶ : ∀ p < pieces, mate p < p ∨ ∑ k ∈ range (logs p), weight (rad p) k * ∑ t ∈ range (tiles p), tile_error t k p ≤ eps
  --> nodes : ∀ s < node_sets, 0 < node_count s ∧ (∀ j < 2 * node_count s, |node s j| ≤ 1 ∧ 0 < node_product s j) ∧ ∀ i < 2 * node_count s + 1, lebesgue s (node_break s i) (node_break s (i + 1)) = 0
  --> left✝⁵ : logs 0 = 0 ∧ X 0 = 0 ∧ X cells = 1 ∧ well_start < well_end ∧ well_end ≤ cells ∧ ∀ i < cells, X i < X (i + 1)
  --> left✝⁴ : ∀ d < 2, ∀ i < cells, ∀ j < cells, fits (piece d i j) i j = 1
  --> left✝³ : ∀ d < 2, ∀ i < cells + 1, ∀ j < cells, tested (if i = 0 then 0 else piece d (i - 1) j) (if i < cells then piece d i j else 0) i j (test 0 d i j) (test 1 d i j) = 1
  --> left✝² : ∀ i < cells, ∀ j < cells, 0 < samples i j ∧ ∀ u < samples i j, ∀ v < samples j i, low ≤ sample i j u v
  --> left✝¹ : 0 < eps;  left✝ : 0 < low;  l0 : 0 < lagrange
  --> right✝¹ : 2 * lower ≤ lam - ↑(2 * (cells + 1)) * high * eps / low ^ 2 * (strength + 5) ∧ lam + ↑((cells + 1) ^ 2) * high * eps / low ^ 2 * (8 * strength + 134) ≤ 2 * upper
  --> right✝ : True
  obtain ⟨a, b, c⟩ := tests g hg
  --> a : group g 0 < pieces;  b : ∀ t < group g 2, segment g t 0 < pieces
  --> c : if group g 3 = 0 then (∀ t < group g 2, segment g t 3 < node_sets ∧ 1 < contour g t ∧ 0 < extent g t ∧ clear (group g 0) g t = 1 ∧ clear (segment g t 0) g t = 1) ∧ jumps g ≤ eps else ∀ t < group g 2, 0 < spread (segment g t 3) (segment g t 1) (segment g t 2) ∧ spread (segment g t 3) (segment g t 1) (segment g t 2) ≤ 0.5 ∧ through (group g 0) g t = 1 ∧ through (segment g t 0) g t = 1 ∧ ray g t ≤ eps
  split_ifs at c
  --> h✝ : group g 3 = 0
  --> c : (∀ t < group g 2, segment g t 3 < node_sets ∧ 1 < contour g t ∧ 0 < extent g t ∧ clear (group g 0) g t = 1 ∧ clear (segment g t 0) g t = 1) ∧ jumps g ≤ eps
  · obtain ⟨n, r, e, u, v⟩ := c.1 o ho
    --> n : segment g o 3 < node_sets;  r : 1 < contour g o;  e : 0 < extent g o
    --> u : clear (group g 0) g o = 1;  v : clear (segment g o 0) g o = 1
    exact passed_nodes (sound h a) (sound h (b o ho)) (nodes _ n) l0 r e u v ho c.2
  --> h✝ : ¬group g 3 = 0
  --> c : ∀ t < group g 2, 0 < spread (segment g t 3) (segment g t 1) (segment g t 2) ∧ spread (segment g t 3) (segment g t 1) (segment g t 2) ≤ 0.5 ∧ through (group g 0) g t = 1 ∧ through (segment g t 0) g t = 1 ∧ ray g t ≤ eps
  · obtain ⟨r0, r1, u, v, e⟩ := c o ho
    --> r0 : 0 < spread (segment g o 3) (segment g o 1) (segment g o 2)
    --> r1 : spread (segment g o 3) (segment g o 1) (segment g o 2) ≤ 0.5;  u : through (group g 0) g o = 1
    --> v : through (segment g o 0) g o = 1;  e : ray g o ≤ eps
    exact passed_ray (grid h) (sound h a) (sound h (b o ho)) r0 (r1.trans (by norm_num)) u v e

lemma tested_spec (h : Facts) {q g o : ℕ} (t : tested p q i j g o = 1) (hj : j < cells) (hy : y ∈ cell X j) {f : ℕ} (hf : f < 2)
    (nz : f + p ≠ 0 ∧ f + q ≠ 0) : |F f p (X i) y - F f q (X i) y| ≤ eps := by
  obtain rfl | ⟨hg, ho, rfl, a, b, c, e⟩ := flag t
  --> t : tested p p i j g o = 1;  nz : f + p ≠ 0 ∧ f + p ≠ 0  ⊢ |F f p (X i) y - F f p (X i) y| ≤ eps
  · obtain ⟨-, -, -, -, -, -, -, -, -, -, -, ⟨e0, -⟩, -⟩ := h
    --> e0 : 0 < eps
    simpa using e0.le
  --> hg : g < groups;  ho : o < group g 2;  t : tested p q (group g 1) j g o = 1;  a : segment g o 1 ≤ j
  --> b : j < segment g o 2;  c : segment g o 2 ≤ cells
  --> e : group g 0 = p ∧ segment g o 0 = q ∨ group g 0 = q ∧ segment g o 0 = p
  --> ⊢ |F f p (X (group g 1)) y - F f q (X (group g 1)) y| ≤ eps
  have k := passed h hg ho f hf (by omega) y ⟨((grid h).mono a hj.le).trans hy.1, hy.2.trans ((grid h).mono b c)⟩
  --> k : |F f (group g 0) (X (group g 1)) y - F f (segment g o 0) (X (group g 1)) y| ≤ eps
  obtain ⟨rfl, rfl⟩ | ⟨rfl, rfl⟩ := e
  --> nz : f + group g 0 ≠ 0 ∧ f + segment g o 0 ≠ 0
  --> t : tested (group g 0) (segment g o 0) (group g 1) j g o = 1
  --> ⊢ |F f (group g 0) (X (group g 1)) y - F f (segment g o 0) (X (group g 1)) y| ≤ eps
  exacts [k, (abs_sub_comm _ _).trans_le k]

lemma nearest {a b : ℝ} {n : ℕ} (hn : 0 < n) (hx : x ∈ Set.Icc a b) :
    ∃ u < n, a + (u + 1 / 2) * ((b - a) / n) ∈ Set.Icc a b ∧ |x - (a + (u + 1 / 2) * ((b - a) / n))| ≤ (b - a) / n / 2 := by
  have d0 : 0 ≤ (b - a) / n := div_nonneg (sub_nonneg.2 (hx.1.trans hx.2)) n.cast_nonneg
  have e : b = a + n * ((b - a) / n) := by field_simp; /-> ⊢ b = a + (b - a) -/ ring
  generalize (b - a) / n = d at *
  --> d : ℝ;  d0 : 0 ≤ d;  e : b = a + ↑n * d
  --> ⊢ ∃ u < n, a + (↑u + 1 / 2) * d ∈ Set.Icc a b ∧ |x - (a + (↑u + 1 / 2) * d)| ≤ d / 2
  obtain ⟨k, rfl⟩ := Nat.exists_eq_add_one.2 hn
  --> k : ℕ;  hn : 0 < k + 1;  e : b = a + ↑(k + 1) * d
  --> ⊢ ∃ u < k + 1, a + (↑u + 1 / 2) * d ∈ Set.Icc a b ∧ |x - (a + (↑u + 1 / 2) * d)| ≤ d / 2
  obtain ⟨u, hu, l, r⟩ := cover (fun u => a + u * d) (t := x) k (by simpa using hx.1) (e ▸ hx.2)
  --> u : ℕ;  hu : u < k + 1;  l : a + ↑u * d ≤ x;  r : x ≤ a + ↑(u + 1) * d
  have : (u : ℝ) ≤ k := by exact_mod_cast Nat.le_of_lt_succ hu
  push_cast at e r
  --> e : b = a + (↑k + 1) * d;  r : x ≤ a + (↑u + 1) * d
  exact ⟨u, hu, ⟨le_add_of_nonneg_right (by positivity), by nlinarith⟩, abs_le.2 ⟨by linarith, by linarith⟩⟩

lemma fit (h : Facts) (d : ℕ) (hd : d < 2) (hi : i < cells) (hj : j < cells) : fits (piece d i j) i j = 1 :=
  h.2.2.2.2.2.2.2.2.1 d hd i hi j hj

lemma positive (h : Facts) (hi : i < cells) (hj : j < cells) (hx : x ∈ cell X i) (hy : y ∈ cell X j) : low ≤ F 0 (owner i j) x y := by
  have f : fits (owner i j) i j = 1 := fit h 0 two_pos hi hj
  have ⟨_, _, _, _, _, _, _, _, _, _, smp, _⟩ := h
  --> left✝⁹ : T 0 = 0
  --> left✝⁸ : ∀ p < pieces, 0 < rad p ∧ rad p ≤ 0.5 ∧ wid p 0 0 ≤ width p ∧ width p ≤ block p 0 * block p 1 * block p 8 * block p 2 ∧ degrees p ≤ 2 * block p 3 * block p 4 ∧ block p 4 ≤ block p 5 * block p 6 ∧ block p 6 ≤ block p 5 * block p 7 ∧ ∀ k < logs p, ∀ n < degrees p, wid p k (n + 1) ≤ wid p k n ∧ wid p (k + 1) n ≤ wid p k n
  --> left✝⁷ : ∀ p < pieces, mate p < pieces ∧ mate (mate p) = p ∧ logs (mate p) = logs p ∧ degrees (mate p) = degrees p ∧ width (mate p) = width p ∧ piece_series (mate p) = piece_series p ∧ in_well (mate p) = in_well p ∧ centre (mate p) 0 = centre p 1 ∧ side (mate p) 0 = side p 1 ∧ ∀ k < logs p, ∀ a < degrees p, ∀ b < width p, ∀ e < 2, same (code (mate p) k a b e) (rot p k a b (a + 3 * b + e)) = 1
  --> left✝⁶ : ∀ p < pieces, norm p 1 ≤ high * rad p
  --> left✝⁵ : ∀ p < pieces, mate p < p ∨ ∑ k ∈ range (logs p), weight (rad p) k * ∑ t ∈ range (tiles p), tile_error t k p ≤ eps
  --> left✝⁴ : ∀ s < node_sets, 0 < node_count s ∧ (∀ j < 2 * node_count s, |node s j| ≤ 1 ∧ 0 < node_product s j) ∧ ∀ i < 2 * node_count s + 1, lebesgue s (node_break s i) (node_break s (i + 1)) = 0
  --> left✝² : logs 0 = 0 ∧ X 0 = 0 ∧ X cells = 1 ∧ well_start < well_end ∧ well_end ≤ cells ∧ ∀ i < cells, X i < X (i + 1)
  --> left✝¹ : ∀ d < 2, ∀ i < cells, ∀ j < cells, fits (piece d i j) i j = 1
  --> left✝ : ∀ d < 2, ∀ i < cells + 1, ∀ j < cells, tested (if i = 0 then 0 else piece d (i - 1) j) (if i < cells then piece d i j else 0) i j (test 0 d i j) (test 1 d i j) = 1
  --> smp : ∀ i < cells, ∀ j < cells, 0 < samples i j ∧ ∀ u < samples i j, ∀ v < samples j i, low ≤ sample i j u v
  --> right✝ : (0 < eps ∧ 0 < low ∧ 0 < lagrange ∧ 2 * lower ≤ lam - ↑(2 * (cells + 1)) * high * eps / low ^ 2 * (strength + 5) ∧ lam + ↑((cells + 1) ^ 2) * high * eps / low ^ 2 * (8 * strength + 134) ≤ 2 * upper) ∧ True
  have hp := (flag f).2.1
  --> hp : owner i j < pieces
  have s := sound h hp
  --> s : Sound (owner i j)
  have d := fits_dom h f hx hy
  --> d : Dom (owner i j) x y
  obtain ⟨u, hu, mu, du⟩ := nearest (smp i hi j hj).1 hx
  --> u : ℕ;  hu : u < samples i j
  --> mu : X i + (↑u + 1 / 2) * ((X (i + 1) - X i) / ↑(samples i j)) ∈ Set.Icc (X i) (X (i + 1))
  --> du : |x - (X i + (↑u + 1 / 2) * ((X (i + 1) - X i) / ↑(samples i j)))| ≤ (X (i + 1) - X i) / ↑(samples i j) / 2
  obtain ⟨v, hv, mv, dv⟩ := nearest (smp j hj i hi).1 hy
  --> v : ℕ;  hv : v < samples j i
  --> mv : X j + (↑v + 1 / 2) * ((X (j + 1) - X j) / ↑(samples j i)) ∈ Set.Icc (X j) (X (j + 1))
  --> dv : |y - (X j + (↑v + 1 / 2) * ((X (j + 1) - X j) / ↑(samples j i)))| ≤ (X (j + 1) - X j) / ↑(samples j i) / 2
  obtain ⟨n1, n0⟩ := norm_eq s.t (mates h hp).2.2 (mates h hp).2.1
  --> n1 : norm (owner i j) 1 = nrm (co (owner i j)) (logs (owner i j)) (degrees (owner i j)) (width (owner i j)) (rad (owner i j)) fun x a b => ↑a + ↑b + 1
  --> n0 : norm (owner i j) 0 = nrm (co (owner i j)) (logs (owner i j)) (degrees (owner i j)) (width (owner i j)) (rad (owner i j)) fun k a b => if k = 0 ∧ a + b < order (owner i j) then 0 else 1
  refine ((smp i hi j hj).2 u hu v hv).trans (le_trans (le_of_eq ?_) (U_ge (l := order (owner i j)) (s.tot 0) (s.disc d) (s.ok d) (fits_dom h f mu mv).1
    (δ := ((X (i + 1) - X i) / samples i j + (X (j + 1) - X j) / samples j i) / 2 / rad (owner i j)) ((le_l1 _).trans ?_)))
  · rw [dco, ← lowest_eq, ← n1, ← n0]; rfl
  --> ⊢ l1 (wz (owner i j) x y - wz (owner i j) (X i + (↑u + 1 / 2) * ((X (i + 1) - X i) / ↑(samples i j))) (X j + (↑v + 1 / 2) * ((X (j + 1) - X j) / ↑(samples j i)))) ≤ ((X (i + 1) - X i) / ↑(samples i j) + (X (j + 1) - X j) / ↑(samples j i)) / 2 / rad (owner i j) * rad (owner i j)
  · simp only [l1, wz, Complex.sub_re, Complex.sub_im, sub_sub_sub_cancel_right, div_mul_cancel₀ _ s.r0.ne']; /-> ⊢ |x - …| + |y - …| ≤ … -/ linarith

lemma halves (h : Facts) (d : ℕ) (hd : d < 2) :
    Half cells X low high eps (fun i j => F 0 (piece d i j)) (fun i j => F 1 (piece d i j)) (fun i j => F 2 (piece d i j)) := by
  have ⟨t, _, _, top, _, _, _, ⟨l0, _⟩, _, edge, _⟩ := h
  --> t : T 0 = 0
  --> left✝⁵ : ∀ p < pieces, 0 < rad p ∧ rad p ≤ 0.5 ∧ wid p 0 0 ≤ width p ∧ width p ≤ block p 0 * block p 1 * block p 8 * block p 2 ∧ degrees p ≤ 2 * block p 3 * block p 4 ∧ block p 4 ≤ block p 5 * block p 6 ∧ block p 6 ≤ block p 5 * block p 7 ∧ ∀ k < logs p, ∀ n < degrees p, wid p k (n + 1) ≤ wid p k n ∧ wid p (k + 1) n ≤ wid p k n
  --> left✝⁴ : ∀ p < pieces, mate p < pieces ∧ mate (mate p) = p ∧ logs (mate p) = logs p ∧ degrees (mate p) = degrees p ∧ width (mate p) = width p ∧ piece_series (mate p) = piece_series p ∧ in_well (mate p) = in_well p ∧ centre (mate p) 0 = centre p 1 ∧ side (mate p) 0 = side p 1 ∧ ∀ k < logs p, ∀ a < degrees p, ∀ b < width p, ∀ e < 2, same (code (mate p) k a b e) (rot p k a b (a + 3 * b + e)) = 1
  --> top : ∀ p < pieces, norm p 1 ≤ high * rad p
  --> left✝³ : ∀ p < pieces, mate p < p ∨ ∑ k ∈ range (logs p), weight (rad p) k * ∑ t ∈ range (tiles p), tile_error t k p ≤ eps
  --> left✝² : ∀ s < node_sets, 0 < node_count s ∧ (∀ j < 2 * node_count s, |node s j| ≤ 1 ∧ 0 < node_product s j) ∧ ∀ i < 2 * node_count s + 1, lebesgue s (node_break s i) (node_break s (i + 1)) = 0
  --> l0 : logs 0 = 0
  --> right✝¹ : X 0 = 0 ∧ X cells = 1 ∧ well_start < well_end ∧ well_end ≤ cells ∧ ∀ i < cells, X i < X (i + 1)
  --> left✝ : ∀ d < 2, ∀ i < cells, ∀ j < cells, fits (piece d i j) i j = 1
  --> edge : ∀ d < 2, ∀ i < cells + 1, ∀ j < cells, tested (if i = 0 then 0 else piece d (i - 1) j) (if i < cells then piece d i j else 0) i j (test 0 d i j) (test 1 d i j) = 1
  --> right✝ : (∀ i < cells, ∀ j < cells, 0 < samples i j ∧ ∀ u < samples i j, ∀ v < samples j i, low ≤ sample i j u v) ∧ (0 < eps ∧ 0 < low ∧ 0 < lagrange ∧ 2 * lower ≤ lam - ↑(2 * (cells + 1)) * high * eps / low ^ 2 * (strength + 5) ∧ lam + ↑((cells + 1) ^ 2) * high * eps / low ^ 2 * (8 * strength + 134) ≤ 2 * upper) ∧ True
  refine ⟨fun i j => ⟨F_meas t _ _, F_meas t _ _, F_meas t _ _⟩, fun i hi j hj => ?_, fun i hi j hj x hx y hy => ?_, fun i hi j hj y hy => ?_,
    fun i hi j hj y hy k hk => ?_⟩
  --> i : ℕ;  hi : i < cells;  j : ℕ;  hj : j < cells
  --> ⊢ ∃ C, ∀ x ∈ cell X i, ∀ y ∈ cell X j, |F 2 (piece d i j) x y| ≤ C
  · have f := fit h d hd hi hj
    --> f : fits (piece d i j) i j = 1
    have s := sound h (flag f).2.1
    --> s : Sound (piece d i j)
    exact ⟨_, fun x hx y hy => (U_le (s.tot 1) (s.disc (fits_dom h f hx hy)) ((s.ok (fits_dom h f hx hy)).dv 1)).2⟩
  --> i : ℕ;  hi : i < cells;  j : ℕ;  hj : j < cells;  x : ℝ;  hx : x ∈ cell X i;  y : ℝ
  --> hy : y ∈ cell X j
  --> ⊢ low ≤ F 0 (piece d i j) x y ∧ |F 0 (piece d i j) x y| ≤ high ∧ |F 1 (piece d i j) x y| ≤ high ∧ HasDerivAt (fun x => F 0 (piece d i j) x y) (F 1 (piece d i j) x y) x ∧ HasDerivAt (fun x => F 1 (piece d i j) x y) (F 2 (piece d i j) x y) x
  · have f := fit h d hd hi hj
    --> f : fits (piece d i j) i j = 1
    have hp := (flag f).2.1
    --> hp : piece d i j < pieces
    have s := sound h hp
    --> s : Sound (piece d i j)
    have dm := fits_dom h f hx hy
    --> dm : Dom (piece d i j) x y
    have b := U_le (s.tot 0) (s.disc dm) (s.ok dm)
    have c := (div_le_iff₀ s.r0).2 (top _ hp)
    --> c : norm (piece d i j) 1 / rad (piece d i j) ≤ high
    rw [(norm_eq t (mates h hp).2.2 (mates h hp).2.1).1] at c
    --> c : (nrm (co (piece d i j)) (logs (piece d i j)) (degrees (piece d i j)) (width (piece d i j)) (rad (piece d i j)) fun x a b => ↑a + ↑b + 1) / rad (piece d i j) ≤ high
    refine ⟨?_, b.1.trans c, b.2.trans c, s.deriv dm⟩
    --> ⊢ low ≤ F 0 (piece d i j) x y
    unfold piece
    --> ⊢ low ≤ F 0 (if d = 0 then owner i j else mate (owner j i)) x y
    split_ifs
    --> h✝ : d = 0  ⊢ low ≤ F 0 (owner i j) x y
    · exact positive h hi hj hx hy
    --> h✝ : ¬d = 0  ⊢ low ≤ F 0 (mate (owner j i)) x y
    · have f : fits (owner j i) j i = 1 := fit h 0 two_pos hj hi
      rw [((mates h (flag f).2.1).2.2.eq (sound h (flag f).2.1) (fits_dom h f hy hx)).1]
      --> ⊢ low ≤ F 0 (owner j i) y x
      exact positive h hj hi hy hx
  --> i : ℕ;  hi : i + 1 < cells;  j : ℕ;  hj : j < cells;  y : ℝ;  hy : y ∈ cell X j
  --> ⊢ |F 0 (piece d i j) (X (i + 1)) y - F 0 (piece d (i + 1) j) (X (i + 1)) y| ≤ eps ∧ |F 1 (piece d i j) (X (i + 1)) y - F 1 (piece d (i + 1) j) (X (i + 1)) y| ≤ eps
  · have e := edge d hd (i + 1) (by omega) j hj
    --> e : tested (if i + 1 = 0 then 0 else piece d (i + 1 - 1) j) (if i + 1 < cells then piece d (i + 1) j else 0) (i + 1) j (test 0 d (i + 1) j) (test 1 d (i + 1) j) = 1
    rw [if_neg (by omega), if_pos hi, Nat.add_sub_cancel] at e
    --> e : tested (piece d i j) (piece d (i + 1) j) (i + 1) j (test 0 d (i + 1) j) (test 1 d (i + 1) j) = 1
    have a := (flag (fit h d hd hi hj)).1
    --> a : 0 < piece d (i + 1) j
    have b := (flag (fit h d hd (Nat.lt_of_succ_lt hi) hj)).1
    --> b : 0 < piece d i j
    exact ⟨tested_spec h e hj hy (by omega) (by omega), tested_spec h e hj hy (by omega) (by omega)⟩
  --> i : ℕ;  hi : i < cells;  j : ℕ;  hj : j < cells;  y : ℝ;  hy : y ∈ cell X j;  k : ℕ
  --> hk : k = 0 ∧ k = i ∨ k = cells ∧ k = i + 1  ⊢ |F 1 (piece d i j) (X k) y| ≤ eps
  · have e := tested_spec h (edge d hd k (by omega) j hj) hj hy one_lt_two (by omega)
    --> e : |F 1 (if k = 0 then 0 else piece d (k - 1) j) (X k) y - F 1 (if k < cells then piece d k j else 0) (X k) y| ≤ eps
    have z : F 1 0 (X k) y = 0 := by
      rw [(sound h (Nat.zero_lt_of_lt (flag (fit h d hd hi hj)).2.1)).F_eq, ext, l0]; /-> ⊢ (∑ k_1 ∈ range 0, (∑ m ∈ range (degrees 0), trc 0 (X k - X (centre 0 0)) 1 k_1 m * wz 0 (X k) y ^ m) * lg (Complex.log (gam 0 * wz 0 (X k) y)) k_1).re = 0 -/ simp
    obtain ⟨a, b⟩ | ⟨a, b⟩ := hk
    --> a : k = 0;  b : k = i
    · rwa [if_pos a, if_pos (by omega), z, zero_sub, abs_neg, show piece d k j = piece d i j by rw [b]] at e
    --> a : k = cells;  b : k = i + 1
    · rwa [if_neg (by omega), if_neg (by omega), z, sub_zero, show k - 1 = i by omega] at e

lemma cert (h : Facts) (s : Same) : Cert cells X low high eps strength (corner reach lam) (fun i j => F 0 (piece 0 i j)) (fun i j => F 1 (piece 0 i j))
    (fun i j => F 2 (piece 0 i j)) (fun i j => F 0 (piece 1 i j)) (fun i j => F 1 (piece 1 i j)) (fun i j => F 2 (piece 1 i j)) := by
  have c := h.2.2.2.2.2.2.2.2.2.2.2.1
  --> c : 0 < eps ∧ 0 < low ∧ 0 < lagrange ∧ 2 * lower ≤ lam - ↑(2 * (cells + 1)) * high * eps / low ^ 2 * (strength + 5) ∧ lam + ↑((cells + 1) ^ 2) * high * eps / low ^ 2 * (8 * strength + 134) ≤ 2 * upper
  refine ⟨grid h, c.2.1, c.1, corner_nice _ _, fun x y => ?_, halves h 0 two_pos, halves h 1 one_lt_two, fun i hi j hj x hx y hy => ?_⟩
  --> x y : ℝ  ⊢ |corner reach lam x y| ≤ strength
  · grw [corner, abs_sub, abs_mul, profile_le, s.depth, strength]; /-> ⊢ |-2 * depth| * 1 + |lam| ≤ 2 * |depth| + |lam| -/ simp
  --> i : ℕ;  hi : i < cells;  j : ℕ;  hj : j < cells;  x : ℝ;  hx : x ∈ cell X i;  y : ℝ
  --> hy : y ∈ cell X j
  --> ⊢ F 0 (piece 1 j i) y x = F 0 (piece 0 i j) x y ∧ |F 2 (piece 0 i j) x y + F 2 (piece 1 j i) y x - corner reach lam x y * F 0 (piece 0 i j) x y| ≤ eps
  have f : fits (owner i j) i j = 1 := fit h 0 two_pos hi hj
  have f' : fits (mate (owner i j)) j i = 1 := fit h 1 one_lt_two hj hi
  obtain ⟨-, mm, m⟩ := mates h (flag f).2.1
  --> mm : mate (mate (owner i j)) = owner i j;  m : Mates (owner i j) (mate (owner i j))
  have e := (m.eq (sound h (flag f).2.1) (fits_dom h f hx hy)).1
  --> e : F 0 (mate (owner i j)) y x = F 0 (owner i j) x y
  refine ⟨e, ?_⟩
  --> ⊢ |F 2 (piece 0 i j) x y + F 2 (piece 1 j i) y x - corner reach lam x y * F 0 (piece 0 i j) x y| ≤ eps
  rcases le_total (owner i j) (mate (owner i j)) with l | l
  --> l : owner i j ≤ mate (owner i j)
  · exact fits_solves h s f l hi hj hx hy
  --> l : mate (owner i j) ≤ owner i j
  · have := fits_solves h s f' (by omega) hj hi hy hx
    --> this : |F 2 (mate (owner i j)) y x + F 2 (mate (mate (owner i j))) x y - corner reach lam y x * F 0 (mate (owner i j)) y x| ≤ eps
    rwa [mm, e, add_comm, corner, mul_comm (profile _)] at this

theorem lower_bound (h : Facts) (s : Same) (r : reach + radius ≤ 1 / 2) (le : _root_.reach ≤ reach) : Claim lower := by
  have c := h.2.2.2.2.2.2.2.2.2.2.2.1.2.2.2.1
  --> c : 2 * lower ≤ lam - ↑(2 * (cells + 1)) * high * eps / low ^ 2 * (strength + 5)
  push_cast at c
  --> c : 2 * lower ≤ lam - 2 * (↑cells + 1) * high * eps / low ^ 2 * (strength + 5)
  refine claim_of_neu (s.radius ▸ s.pos) (s.radius ▸ r) le ?_
  --> ⊢ Neu (corner reach (2 * lower)) 0 0
  rw [show corner reach (2 * lower) = fun x y => corner reach lam x y + (lam - 2 * lower) by ext; unfold corner; /-> x✝¹ x✝ : ℝ  ⊢ -2 * _root_.depth * (profile (x✝¹ - (1 / 2 - reach)) * profile (x✝ - (1 / 2 - reach))) - 2 * lower = -2 * _root_.depth * (profile (x✝¹ - (1 / 2 - reach)) * profile (x✝ - (1 / 2 - reach))) - lam + (lam - 2 * lower) -/ ring]
  --> ⊢ Neu (fun x y => corner reach lam x y + (lam - 2 * lower)) 0 0
  exact (cert h s).lower (by linarith)

theorem upper_bound (h : Facts) (s : Same) (r : reach + radius ≤ 1 / 2) (e : _root_.reach = reach) (r0 : 0 ≤ reach) : ¬Claim upper := by
  have c := h.2.2.2.2.2.2.2.2.2.2.2.1.2.2.2.2
  --> c : lam + ↑((cells + 1) ^ 2) * high * eps / low ^ 2 * (8 * strength + 134) ≤ 2 * upper
  push_cast at c
  --> c : lam + (↑cells + 1) ^ 2 * high * eps / low ^ 2 * (8 * strength + 134) ≤ 2 * upper
  obtain ⟨K, φ, a, b, d, neg⟩ := (cert h s).upper (Δ := 2 * upper - lam) (by linarith)
  --> K : NNReal;  φ : Fn;  a : Lip K φ;  b : ∀ (x y : ℝ), 0 ≤ φ x y ∧ φ x y ≤ high;  d : high ≤ ↑K
  --> neg : RDM.box (RDM.dens (fun x y => corner reach lam x y + -(2 * upper - lam)) φ) 0 0 < 0
  rw [show (fun x y => corner reach lam x y + -(2 * upper - lam)) = corner _root_.reach (2 * upper) by ext; rw [e]; unfold corner; ring] at neg
  --> neg : RDM.box (RDM.dens (corner _root_.reach (2 * upper)) φ) 0 0 < 0
  exact fun cl => neg.not_ge (cell_of_claim (s.radius ▸ s.pos) (by rwa [e, s.radius]) (e ▸ r0) cl a b d)

end Numerics
end

theorem main : Facts → Claim (-9.09590604586374552111497081317195729590449834666020420368210852979938987182437699307186234580530086800250931873302638905977969516097176066665959339898335710253703340560874458496854273684176000041956598158370492549912744484188159273131791675533754989705469479657746842730942493084077397292032919375759385842301375886132780528709338293704133988724912930583948850997629361842291424244729071088207381237228806568900399742946075328275868587454508238944226762480323203534159787190224087326293765576157899467678691332227346322240039912426885949191112997906655288440935067984782208478904390110613489515676910831797857773370653404317352341485287008279582413779073109563331908516401900486549205980751981004321865577736345171478952562845029429347436849374107611910215042160989019274090748602983255) ∧ ¬Claim (-9.09590604586374552111497081317195729590449834666020420368210852979938987182437699307186234580530086800250931873302638905977969516097176066665959339898335710253703340560874458496854273684176000041956598158370492549912744484188159273131791675533754989705469479657746842730942493084077397292032919375759385842301375886132780528709338293704133988724912930583948850997629361842291424244729071088207381237228806568900399742946075328275868587454508238944226762480323203534159787190224087326293765576157899467678691332227346322240039912426885949191112997906655288440935067984782208478904390110613489515676910831797857773370653404317352341485287008279582413779073109563331908516401900486549205980751981004321865577736345171478952562845029429347436849374107611910215042149262917195244920067599545) := by
  intro h
  --> h : Facts
  have same : Numerics.Same := ⟨by norm_num [depth, Numerics.depth], by norm_num [radius, Numerics.radius], by norm_num [Numerics.radius]⟩
  have room : Numerics.reach + Numerics.radius ≤ 1 / 2 := by norm_num [Numerics.reach, Numerics.radius]
  have lower := Numerics.lower_bound h same room (by norm_num [reach, Numerics.reach])
  --> lower : Claim Numerics.lower
  rw [Numerics.lower] at lower
  have upper := Numerics.upper_bound h same room (by norm_num [reach, Numerics.reach]) (by norm_num [Numerics.reach])
  --> upper : ¬Claim Numerics.upper
  rw [Numerics.upper] at upper
  exact ⟨lower, upper⟩
```
